# LiB₃H: ²Δ: bounds proved in Lean

## Problem

I want rigorous lower and upper bounds on the lowest energy, in hartree, of a model transition state for passing a hydrogen atom from BH to LiB₂, among states with the symmetry ²Δ (total spin 1/2, orbital angular momentum ±2 about the axis). The Hamiltonian is the nonrelativistic Coulomb one, with fixed point nuclei, and the energy includes their repulsion. The Lean file below gives their positions in bohr.

## Result

The exact value is between -88.247796 and -81.68682877. The bounds differ by 7.4% of the size of the lower one.

## The claim in Lean 4

```lean
import Mathlib

open MeasureTheory

abbrev Space := EuclideanSpace ℝ (Fin 3)

/-- `N` quantum particles: their masses, their potential energy, and a condition on their wave function. -/
structure Particles (N : ℕ) where
  mass : Fin N → ℝ
  potential : (Fin N → Space) → ℝ
  Allowed : ((Fin N → Space) → ℝ) → Prop

def Particles.IsState {N : ℕ} (S : Particles N) (ψ : (Fin N → Space) → ℝ) : Prop :=
  ContDiff ℝ (⊤ : ℕ∞) ψ ∧ HasCompactSupport ψ ∧ S.Allowed ψ ∧ ∫ x, ψ x ^ 2 = 1

noncomputable def kinetic {N : ℕ} (mass : Fin N → ℝ) (ψ : (Fin N → Space) → ℝ)
    (x : Fin N → Space) : ℝ :=
  ∑ i, ∑ k, fderiv ℝ ψ x (Pi.single i (EuclideanSpace.single k 1)) ^ 2 / (2 * mass i)

noncomputable def Particles.energy {N : ℕ} (S : Particles N) (ψ : (Fin N → Space) → ℝ) : ℝ :=
  ∫ x, (kinetic S.mass ψ x + S.potential x * ψ x ^ 2)

noncomputable def Particles.groundEnergy {N : ℕ} (S : Particles N) : ℝ :=
  sInf (S.energy '' {ψ | S.IsState ψ})

/-- The Pauli principle for electrons, of which the first `up` have spin up and the rest spin down. -/
def Pauli {N : ℕ} (up : ℕ) (ψ : (Fin N → Space) → ℝ) : Prop :=
  ∀ i j : Fin N, i ≠ j → (i.val < up ↔ j.val < up) → ∀ x, ψ (x ∘ Equiv.swap i j) = -ψ x

/-- The Coulomb energy of electrons at `x`, among nuclei given as (charge, position). -/
noncomputable def coulomb {N : ℕ} (nuclei : List (ℝ × Space)) (x : Fin N → Space) : ℝ :=
  ∑ i, ((∑ j ∈ Finset.Iio i, 1 / ‖x i - x j‖) - (nuclei.map fun n => n.1 / ‖x i - n.2‖).sum)

/-- The Coulomb repulsion of the nuclei, with each pair counted once. -/
noncomputable def nuclearRepulsion : List (ℝ × Space) → ℝ
  | [] => 0
  | n :: rest => (rest.map fun m => n.1 * m.1 / ‖n.2 - m.2‖).sum + nuclearRepulsion rest

/-- `N` electrons, `up` of them with spin up, among fixed nuclei. -/
noncomputable def molecule (N up : ℕ) (nuclei : List (ℝ × Space)) : Particles N where
  mass _ := 1
  potential x := coulomb nuclei x + nuclearRepulsion nuclei
  Allowed := Pauli up

/-- The same particles, with a further condition on their wave function. -/
def Particles.restrict {N : ℕ} (S : Particles N) (P : ((Fin N → Space) → ℝ) → Prop) : Particles N :=
  { S with Allowed := fun ψ => S.Allowed ψ ∧ P ψ }

/-- The same particles, with `V` added to their potential energy. -/
def Particles.perturb {N : ℕ} (S : Particles N) (V : (Fin N → Space) → ℝ) : Particles N :=
  { S with potential := fun x => S.potential x + V x }

/-- The energy levels, by the min-max principle. They are counted from 0, with multiplicity. -/
noncomputable def Particles.level {N : ℕ} (S : Particles N) (k : ℕ) : ℝ :=
  sInf {E | ∃ ψ : Fin (k + 1) → (Fin N → Space) → ℝ, ∀ c : Fin (k + 1) → ℝ, ∑ a, c a ^ 2 = 1 →
    S.IsState (∑ a, c a • ψ a) ∧ S.energy (∑ a, c a • ψ a) ≤ E}

noncomputable def mean {N : ℕ} (f ψ : (Fin N → Space) → ℝ) : ℝ :=
  ∫ x, f x * ψ x ^ 2

/-- The value of `A` in the ground state, or its least value if there are several: the lower limit of
`A ψ` as the energy of `ψ` tends to the lowest. -/
noncomputable def Particles.groundValue {N : ℕ} (S : Particles N) (A : ((Fin N → Space) → ℝ) → ℝ) : ℝ :=
  sSup {a | ∃ ε > 0, ∀ ψ, S.IsState ψ → S.energy ψ ≤ S.groundEnergy + ε → a ≤ A ψ}

/-- Fock's condition that the spin can't be raised. With `Pauli up`, it makes the total spin exactly `up - N / 2`. -/
def PureSpin {N : ℕ} (up : ℕ) (ψ : (Fin N → Space) → ℝ) : Prop :=
  ∀ j : Fin N, up ≤ j.val → ∀ x, ψ x = ∑ i : Fin N with i.val < up, ψ (x ∘ Equiv.swap i j)

noncomputable def rotateAboutZ (θ : ℝ) (r : Space) : Space :=
  !₂[Real.cos θ * r 0 - Real.sin θ * r 1, Real.sin θ * r 0 + Real.cos θ * r 1, r 2]

/-- `ψ` combines only the total orbital angular momenta `m` and `-m` about the z axis. -/
def HasAxialMomentum {N : ℕ} (m : ℕ) (ψ : (Fin N → Space) → ℝ) : Prop :=
  ∀ θ x, ψ (rotateAboutZ θ ∘ x) + ψ (rotateAboutZ (-θ) ∘ x) = 2 * Real.cos (m * θ) * ψ x

noncomputable def nuclei : List (ℝ × Space) :=
  [(5, !₂[0, 0, -5.918]), (1, !₂[0, 0, -3.002]), (3, !₂[0, 0, 6.697]),
   (5, !₂[0, 0, 2.716]), (5, !₂[0, 0, -0.216])]

noncomputable def states : Particles 19 :=
  (molecule 19 10 nuclei).restrict fun ψ =>
    PureSpin 10 ψ ∧
    HasAxialMomentum 2 ψ

noncomputable def quantity : ℝ :=
  states.groundEnergy

def Claim (bound : ℝ) : Prop :=
  bound ≤ quantity
```

## Numerical facts

These assertions were checked in ball arithmetic. The proof assumes them, as the proposition `Facts` about exact real numbers, with their definitions in the namespace `Numerics`. A body of `...` stands for an array in the certificate.

```python
bits = 128
def ZC(a: Nat) -> Real:
    return 1 if a == 1 else (3 if a == 2 else 5)
def ZP(a: Nat) -> Real:
    return -5.918 if a == 0 else (-3.002 if a == 1 else (6.697 if a == 2 else (2.716 if a == 3 else -0.216)))
# Gaussian sums: 0 and 1 lie below 1/r, 2 lies above
def gn(s: Nat) -> Nat: ...
def gc(s: Nat, j: Nat) -> Real: ...
def ga(s: Nat, j: Nat) -> Real: ...
def gr(i: Nat) -> Real: ...
def NG() -> Nat: ...
def gs(s: Nat, q: Real) -> Real:
    return sum(gc(s,j)*exp(-ga(s,j)*q) for j in range(gn(s)))
def gd(s: Nat, q: Real) -> Real:
    return sum(gc(s,j)*ga(s,j)*exp(-ga(s,j)*q) for j in range(gn(s)))
assert all(0 < gc(s,j) and 0 <= ga(s,j) for s in range(3) for j in range(gn(s)))
assert gr(0) <= 0.000001 and all(0 < gr(i) for i in range(NG()+1)) and 0 < gn(2) and ga(2,0) == 0 and 1 <= gr(NG())*gc(2,0)
assert all(gr(0)*gs(s,0) <= 1 and all(1 <= 2*ga(s,j)*gr(NG())**2 for j in range(gn(s))) and all(gr(i)*gs(s,gr(i)**2) <= 1 for i in range(NG()+1)) and all(2*gr(i)**3*gs(s,gr(i+1)**2) <= 3*gr(i)**2-gr(i+1)**2 for i in range(NG())) for s in range(2))
assert all(1 <= gr(i)*gs(2,gr(i)**2) and 1 <= gr(i+1)*(gs(2,gr(i)**2)-gd(2,gr(i)**2)*(gr(i+1)**2-gr(i)**2)) for i in range(NG()))
def gv(b: Real) -> Real:
    x = pi/b
    return x*sqrt(x)
def mo(l: Nat, k: Nat, b: Real) -> Real:
    return factorial(l)/b**l*gv(b) if l == k else 0
def kk(b: Real, c: Real, d: Real, e: Real) -> Real:
    return exp(-(b*d/(b+d))*((c-e)*(c-e)))
def cc(b: Real, c: Real, d: Real, e: Real) -> Real:
    return (b*c+d*e)/(b+d)
ENN = sum(ZC(a)*ZC(b)/abs(ZP(a)-ZP(b)) for a in range(5) for b in range(a))

# Upper bound
def NB() -> Nat: ...
def bl(p: Nat) -> Nat: ...
def be(p: Nat) -> Real: ...
def bc(p: Nat) -> Real: ...
def C0(o: Nat, p: Nat) -> Real: ...
@table(NB(),NB())
def pk(p: Nat, q: Nat) -> Real:
    return kk(be(p),bc(p),be(q),bc(q))
@table(NB(),NB())
def pz(p: Nat, q: Nat) -> Real:
    return cc(be(p),bc(p),be(q),bc(q))
@table(NB(),NB())
def SS(p: Nat, q: Nat) -> Real:
    return pk(p,q)*mo(bl(p),bl(q),be(p)+be(q))
def TT(p: Nat, q: Nat) -> Real:
    b = be(p)+be(q)
    return pk(p,q)*(2*real(bl(p))*real(bl(q))*mo(0,0,b)+4*be(p)*be(q)*mo(bl(p)+1,bl(q)+1,b)+(4*be(p)*be(q)*(1/(2*b)+(pz(p,q)-bc(p))*(pz(p,q)-bc(q)))-2*(be(q)*bl(p)+be(p)*bl(q)))*mo(bl(p),bl(q),b))
def VV(p: Nat, q: Nat) -> Real:
    return sum(ZC(a)*sum(gc(1,j)*(pk(p,q)*(kk(be(p)+be(q),pz(p,q),ga(1,j),ZP(a))*mo(bl(p),bl(q),be(p)+be(q)+ga(1,j)))) for j in range(gn(1))) for a in range(5))
def er(l: Nat, k: Nat, b: Real, c: Real, m: Nat, n: Nat, d: Real, e: Real, a: Real) -> Real:
    f = a*d/(a+d)
    return gv(a+d)*kk(b,c,f,e)*((a/(a+d))**(m+n)*mo(l+m,k+n,b+f)+(mo(l,k,b+f)/(a+d) if m*n == 1 else 0))
def ER(p: Nat, q: Nat, r: Nat, s: Nat) -> Real:
    return pk(p,q)*pk(r,s)*sum(gc(2,j)*er(bl(p),bl(q),be(p)+be(q),pz(p,q),bl(r),bl(s),be(r)+be(s),pz(r,s),ga(2,j)) for j in range(gn(2)))
@table(10,10)
def S0(o: Nat, j: Nat) -> Real:
    return sum(C0(o,r)*C0(j,s)*SS(r,s) for r in range(NB()) for s in range(NB()))
def T0(o: Nat, p: Nat) -> Real:
    return 1.0 if o == p else 0.0
@table(10,10)
def T1(o: Nat, p: Nat) -> Real:
    return T0(o,p)-sum(sum(T0(o,r)*T1(j,s)*S0(r,s) for r in range(10) for s in range(10))/sum(T1(j,r)*T1(j,s)*S0(r,s) for r in range(10) for s in range(10))*T1(j,p) for j in range(o))
@table(10,NB())
def C1(o: Nat, p: Nat) -> Real:
    return sum(T1(o,j)*C0(j,p) for j in range(10))
@table(10)
def CN(o: Nat) -> Real:
    return sum(C1(o,r)*C1(o,s)*SS(r,s) for r in range(NB()) for s in range(NB()))
def CO(o: Nat, p: Nat) -> Real:
    return C1(o,p)/sqrt(CN(o))
@table(NB(),NB())
def PA(p: Nat, q: Nat) -> Real:
    return sum(CO(o,p)*CO(o,q) for o in range(10))
@table(NB(),NB())
def PB(p: Nat, q: Nat) -> Real:
    return sum(CO(o,p)*CO(o,q) for o in range(9))
assert all(0 < be(p) and bl(p) <= 1 for p in range(NB())) and all(0 < CN(o) and all(bl(p) == (1 if o == 0 else 0) or C1(o,p) == 0 for p in range(NB())) for o in range(10))
@table(NB(),NB(),NB(),NB())
def EQ(p: Nat, q: Nat, r: Nat, s: Nat) -> Real:
    return 0 if (p < q and bl(p) == bl(q)) or (r < s and bl(r) == bl(s)) or not bl(p)+bl(r) == bl(q)+bl(s) else ER(p,q,r,s)
def EQ1(p: Nat, q: Nat, r: Nat, s: Nat) -> Real:
    return EQ(q,p,r,s) if p < q and bl(p) == bl(q) else EQ(p,q,r,s)
def EQ2(p: Nat, q: Nat, r: Nat, s: Nat) -> Real:
    return EQ1(p,q,s,r) if r < s and bl(r) == bl(s) else EQ1(p,q,r,s)
ET = sum((PA(p,q)+PB(p,q))*TT(p,q) for p in range(NB()) for q in range(NB()))
EV = sum((PA(p,q)+PB(p,q))*VV(p,q) for p in range(NB()) for q in range(NB()))
EE = sum(((PA(p,q)+PB(p,q))*(PA(r,s)+PB(r,s))-PA(p,s)*PA(r,q)-PB(p,s)*PB(r,q))*EQ2(p,q,r,s) for p in range(NB()) for q in range(NB()) for r in range(NB()) for s in range(NB()))
assert show(0.500036*ET-EV+EE/2+ENN) <= -81.686828779 #UB

# Lower bound: auxiliary functions
def NP(m: Nat) -> Nat: ...
def NJ(m: Nat) -> Nat: ...
def NK(m: Nat) -> Nat: ...
def cl(m: Nat, p: Nat) -> Nat: ...
def jk(m: Nat, j: Nat) -> Nat: ...
def jb(m: Nat, j: Nat) -> Real: ...
def ac(m: Nat, p: Nat) -> Real: ...
def rg(m: Nat, p: Nat) -> Real: ...
def HC(p: Nat) -> Real: ...
def FF(m: Nat, k: Nat, p: Nat) -> Real: ...
def R0(m: Nat, k: Nat, l: Nat) -> Real: ...
def HK(m: Nat, k: Nat) -> Nat: ...
def MU() -> Real: ...
def RR(m: Nat, k: Nat, l: Nat) -> Real:
    return R0(m,k,l)+R0(m,l,k)
def ja(m: Nat, j: Nat) -> Real:
    return 2*ga(0,jk(m,j))
def je(m: Nat, j: Nat) -> Real:
    return ja(m,j)*jb(m,j)/(ja(m,j)+jb(m,j))
def jn(m: Nat, j: Nat) -> Real:
    return gv(ja(m,j)+jb(m,j))*(ja(m,j)/(ja(m,j)+jb(m,j)))**m
@table(6,NP(0),NP(0))
def GG(m: Nat, p: Nat, q: Nat) -> Real:
    i = cl(m,p)
    j = cl(m,q)
    return gv(2*ja(m,i))/gc(0,jk(m,i))*(kk(jb(m,i),ac(m,p),jb(m,j),ac(m,q))*mo(m,m,jb(m,i)+jb(m,j))/(jn(m,i)*jn(m,j))) if jk(m,i) == jk(m,j) else 0
@table(6,NK(0),NP(0))
def GF(m: Nat, k: Nat, p: Nat) -> Real:
    return sum(GG(m,p,q)*FF(m,k,q) for q in range(NP(m)))
assert all(all(cl(m,p) < NJ(m) and jk(m,cl(m,p)) < gn(0) and 0 < jb(m,cl(m,p)) and 0 < rg(m,p) for p in range(NP(m))) and all(HK(m,k) < 11 for k in range(NK(m))) for m in range(6))
assert all(psd(NK(m), lambda k, l: (1 if k == l else 0)-sum(RR(m,j,k)*RR(m,j,l) for j in range(NK(m)))-sum(FF(m,k,p)*GF(m,l,p) for p in range(NP(m)))) for m in range(6))
HH = sum(HC(p)*HC(q)*GG(0,p,q) for p in range(NP(0)) for q in range(NP(0)))
# The grid
def NR() -> Nat: ...
def NZ() -> Nat: ...
NC = NR()*NZ()
def xr(i: Nat) -> Real: ...
def xz(i: Nat) -> Real: ...
def chi(c: Nat, k: Nat) -> Real: ...
def vh(h: Nat, c: Nat) -> Real: ...
def tau(c: Nat) -> Real: ...
def lam(c: Nat) -> Real: ...
def JJ(n: Nat, b: Real, x: Real) -> Real:
    return sqrt(pi)/(2*sqrt(b))*erf(sqrt(b)*x) if n == 0 else (-exp(-b*(x*x))/(2*b) if n == 1 else (real(n-1)*JJ(n-2,b,x)-x**(n-1)*exp(-b*(x*x)))/(2*b))
def vr(i: Nat) -> Real:
    return pi*(xr(i+1)**2-xr(i)**2)
def vz(i: Nat) -> Real:
    return xz(i+1)-xz(i)
@table(NC)
def vol(c: Nat) -> Real:
    return vr(c%NR())*vz(c//NR())
def mr(m: Nat, b: Real, i: Nat) -> Real:
    return 2*pi*(JJ(m+1,b,xr(i+1))-JJ(m+1,b,xr(i)))/vr(i)
def mz(b: Real, c: Real, i: Nat) -> Real:
    return (JJ(0,b,xz(i+1)-c)-JJ(0,b,xz(i)-c))/vz(i)
@table(6,NR(),NJ(0),2)
def AR(m: Nat, i: Nat, j: Nat, s: Nat) -> Real:
    return mr(m,je(m,j),i) if s == 0 else mr(2*m,2*je(m,j),i)
@table(6,NZ(),NP(0),2)
def AZ(m: Nat, i: Nat, p: Nat, s: Nat) -> Real:
    return mz(je(m,cl(m,p)),ac(m,p),i) if s == 0 else mz(2*je(m,cl(m,p)),ac(m,p),i)
@table(NR(),gn(2)-1,2)
def BR(i: Nat, j: Nat, s: Nat) -> Real:
    return mr(0,ga(2,j+1),i) if s == 0 else mr(0,2*ga(2,j+1),i)
@table(NZ(),5,gn(2)-1,2)
def BZ(i: Nat, a: Nat, j: Nat, s: Nat) -> Real:
    return mz(ga(2,j+1),ZP(a),i) if s == 0 else mz(2*ga(2,j+1),ZP(a),i)
def AM(m: Nat, c: Nat, p: Nat, s: Nat) -> Real:
    return AR(m,c%NR(),cl(m,p),s)*AZ(m,c//NR(),p,s)
def NM(c: Nat, a: Nat, j: Nat, s: Nat) -> Real:
    return BR(c%NR(),j,s)*BZ(c//NR(),a,j,s)
def ch(m: Nat, p: Nat, c: Nat) -> Real:
    return chi(c,jk(m,cl(m,p)))
def va(w: Real, x: Real, y: Real) -> Real:
    return w*w*(y-x*x)
def sd(w: Real, x: Real, y: Real) -> Real:
    return sqrt(va(w,x,y)+0.0000000001)
def low(w: Real, b: Real, z: Real, c: Nat) -> Real:
    x = xz(c//NR())-z
    y = z-xz(c//NR()+1)
    d = max(0,max(x,y))
    return min(w*exp(-b*(xr(c%NR())**2+d*d)),w*exp(-b*(xr(c%NR()+1)**2+max(x*x,y*y))))
def U0(c: Nat) -> Real:
    return -MU()-19*gc(2,0)-sum(gc(0,k)*chi(c,k)**2 for k in range(gn(0)))/2
@table(NC)
def UM(c: Nat) -> Real:
    return U0(c)+sum(HC(p)*ch(0,p,c)*AM(0,c,p,0) for p in range(NP(0)))+sum(-ZC(a)*gc(2,j+1)*NM(c,a,j,0) for a in range(5) for j in range(gn(2)-1))
@table(NC)
def US(c: Nat) -> Real:
    return sum(sd(HC(p)*ch(0,p,c),AM(0,c,p,0),AM(0,c,p,1)) for p in range(NP(0)))+sum(sd(-ZC(a)*gc(2,j+1),NM(c,a,j,0),NM(c,a,j,1)) for a in range(5) for j in range(gn(2)-1))
@table(NC)
def UL(c: Nat) -> Real:
    return U0(c)+sum(low(HC(p)*ch(0,p,c),je(0,cl(0,p)),ac(0,p),c) for p in range(NP(0)))+sum(low(-ZC(a)*gc(2,j+1),ga(2,j+1),ZP(a),c) for a in range(5) for j in range(gn(2)-1))
@table(6,NC)
def SV(m: Nat, c: Nat) -> Real:
    return sum(va(ch(m,p,c),AM(m,c,p,0),AM(m,c,p,1))/(4*rg(m,p)) for p in range(NP(m)))
def mult(m: Nat) -> Real:
    return 1 if m == 0 else 2
KA = 0.499924
def Pr(i: Nat) -> Real:
    return (xr(i+1)-xr(i))**2/12*(1+xr(i+1)/(xr(i)+xr(i+1)))
def Pz(i: Nat) -> Real:
    return vz(i)**2/8
def r0(i: Nat) -> Real:
    return (xr(i+1)**2*(log(xr(i+1))-log(xr(i)))/(xr(i+1)**2-xr(i)**2)-1/2)/(2*pi)
def r1(i: Nat) -> Real:
    return (1/2-(0 if i == 0 else xr(i)**2*(log(xr(i+1))-log(xr(i)))/(xr(i+1)**2-xr(i)**2)))/(2*pi)
def k0(i: Nat) -> Real:
    return 0 if i == 0 else 1/r0(i)
def fr(c: Nat) -> Real:
    return KA-lam(c)*Pr(c%NR())
def fz(c: Nat) -> Real:
    return KA-lam(c)*Pz(c//NR())
def K0(c: Nat) -> Real:
    return fr(c)*vz(c//NR())*k0(c%NR())
def K1(c: Nat) -> Real:
    return fr(c)*vz(c//NR())*(1/r1(c%NR()))
def K2(c: Nat) -> Real:
    return fz(c)*vr(c%NR())*(2/vz(c//NR()))
assert 1 < NR() and xr(0) == 0 and all(0 <= xr(i) and xr(i) < xr(i+1) and (i == 0 or 0 < xr(i)) for i in range(NR())) and all(xz(i) < xz(i+1) for i in range(NZ()))
assert 52 <= xr(NR()) and all(xz(0)+52 <= ZP(a) and ZP(a)+52 <= xz(NZ()) for a in range(5)) and 19*gs(2,2704)+MU() <= 0 and all(0 < ga(2,k+1) for k in range(gn(2)-1))
assert all(all(0 <= chi(c,k) and chi(c,k) <= 1 for k in range(gn(0))) and 0 < tau(c) and 0 <= lam(c) and 0 <= fr(c) and 0 <= fz(c) and 0 <= K0(c) and 0 < K1(c) and 0 < K2(c) and 0 <= 36*KA+UL(c)*xr(c%NR()+1)**2 and all(US(c)*tau(c)-UL(c)+SV(m,c)+(sum(mult(n)*SV(n,c) for n in range(6)) if m == 0 else 0) <= lam(c) for m in range(6)) for c in range(NC))
# Particle functions
def ub(j: Nat) -> Real: ...
def uj(m: Nat, p: Nat) -> Nat: ...
def uz(m: Nat, p: Nat) -> Real: ...
def uc(m: Nat, k: Nat, p: Nat) -> Real: ...
def ur(m: Nat, i: Nat, j: Nat) -> Real: ...
@table(6,NZ(),188,2)
def UP(m: Nat, i: Nat, p: Nat, s: Nat) -> Real:
    d = (xz(i)+xz(i+1))/2-uz(m,p)
    return exp(-min(ub(uj(m,p))*d*d,150))*(1 if s == 0 else d*d)
@table(6,NK(0),NZ(),30)
def UZ(m: Nat, k: Nat, i: Nat, j: Nat) -> Real:
    return sum(uc(m,k,p)*UP(m,i,p,j%2) if uj(m,p) == j//2 else 0 for p in range(188)) if k < NK(m) else 0
@table(6,NK(0),NC)
def UU(m: Nat, k: Nat, c: Nat) -> Real:
    return sum(ur(m,c%NR(),j)*UZ(m,k,c//NR(),j) for j in range(30)) if k < NK(m) else 0
@table(6,NK(0),NZ(),NJ(0))
def FZ(m: Nat, k: Nat, i: Nat, j: Nat) -> Real:
    return sum(FF(m,k,p)*AZ(m,i,p,0) if cl(m,p) == j else 0 for p in range(NP(m))) if k < NK(m) else 0
@table(6,NK(0),NC)
def fb(m: Nat, k: Nat, c: Nat) -> Real:
    return sum(chi(c,jk(m,j))*AR(m,c%NR(),j,0)*FZ(m,k,c//NR(),j) for j in range(NJ(m))) if k < NK(m) else 0
@table(11,11)
def GV(h: Nat, k: Nat) -> Real:
    return sum(vh(h,c)*vh(k,c)*vol(c) for c in range(NC))
@table(6,NK(0),NK(0))
def GU0(m: Nat, k: Nat, l: Nat) -> Real:
    return sum(UU(m,k,c)*UU(m,l,c)*vol(c) for c in range(NC)) if l <= k and k < NK(m) else 0
def GU(m: Nat, k: Nat, l: Nat) -> Real:
    return GU0(m,k,l) if l <= k else GU0(m,l,k)
def LA(m: Nat, k: Nat, l: Nat) -> Real:
    return sum(rg(m,p)*FF(m,k,p)*FF(m,l,p) for p in range(NP(m)))
def MA(m: Nat, k: Nat, l: Nat) -> Real:
    return (RR(m,k,l)+(3.0 if k == l else 0.0)+LA(m,k,l))*GV(HK(m,k),HK(m,l))
def MB(m: Nat, k: Nat, l: Nat) -> Real:
    return (RR(m,k,l)-(1.0 if k == l else 0.0)-LA(m,k,l))*GU(m,k,l)
@table(6,NK(0),11)
def BB(m: Nat, k: Nat, h: Nat) -> Real:
    return sum(MB(m,k,l) if HK(m,l) == h else 0 for l in range(NK(m)))
@table(11,NC)
def yh(h: Nat, c: Nat) -> Real:
    return sum(mult(m)*sum(fb(m,k,c)*UU(m,k,c)+sum(vh(j,c)*BB(m,k,j) for j in range(11)) if HK(m,k) == h else 0 for k in range(NK(m))) for m in range(6))
# The discrete operator
def NO(m: Nat) -> Nat: ...
def go(m: Nat) -> Nat: ...
def gg(j: Nat, c: Nat) -> Real: ...
def NQ(m: Nat) -> Nat: ...
def pin(m: Nat, j: Nat) -> Nat: ...
def cr(c: Nat) -> Real:
    return K1(c)*K0(c+1)/(K1(c)+K0(c+1))
def cz(c: Nat) -> Real:
    return K2(c)*K2(c+NR())/(K2(c)+K2(c+NR()))
def DD(m: Nat, c: Nat) -> Real:
    return vol(c)*(UM(c)-US(c)/tau(c)+KA*real(m)**2*(2/(xr(c%NR())**2+xr(c%NR()+1)**2)))
def AD(m: Nat, c: Nat) -> Real:
    return DD(m,c)+sum(100.0 if pin(m,j) == c else 0.0 for j in range(NQ(m)))+((cr(c) if c+1 < NC else 0)+(cr(c-1) if 1 <= c else 0))+((cz(c) if c+NR() < NC else 0)+(cz(c-NR()) if NR() <= c else 0))
def AO(i: Nat, j: Nat) -> Real:
    return -(cr(j) if i == j+1 else 0)-(cz(j) if i == j+NR() else 0)
def pmu(i: Nat) -> Nat: ...
def pmv(c: Nat) -> Nat: ...
def rpt(i: Nat) -> Nat: ...
def rcn(i: Nat) -> Nat: ...
def rix(p: Nat) -> Nat: ...
def rro(p: Nat) -> Nat: ...
def bsr(n: Nat, t: Nat, i: Nat, j: Nat, w: Nat) -> Nat:
    return t if n == 0 else bsr(n-1,t+w if t+w < rcn(i) and rix(rpt(i)+t+w) <= j else t,i,j,w//2)
def rps(i: Nat, j: Nat) -> Nat:
    t = bsr(12,0,i,j,2048)
    return t if rix(rpt(i)+t) == j else rcn(i)
def rpa(k: Nat) -> Nat: ...
def cw(i: Nat) -> Nat: ...
def cq(i: Nat) -> Nat: ...
def AF(m: Nat, i: Nat, j: Nat) -> Real:
    return (AD(m,i) if i == j else 0)+AO(i,j)+AO(j,i)
@table(6,rpt(NC))
def LB(m: Nat, p: Nat) -> Real:
    s = AF(m,pmu(rro(p)),pmu(rix(p)))-sum(sum(LB(m,rpt(rix(p))+(cw(rix(p))*a+t))*LB(m,rpt(rro(p))+rps(rro(p),rix(rpt(rix(p))+(cw(rix(p))*a+t)))) if rpt(rix(p))+(cw(rix(p))*a+t) < p and rpt(rro(p))+rps(rro(p),rix(rpt(rix(p))+(cw(rix(p))*a+t))) < p else 0 for t in range(min(cw(rix(p)),rcn(rix(p))-cw(rix(p))*a))) for a in range(cq(rix(p))))
    return s/LB(m,rpt(rix(p))+rcn(rix(p))) if rpt(rix(p))+rcn(rix(p)) < p else sqrt(s)
def adj(c: Nat, d: Nat) -> Nat:
    return (rcn(pmv(c))-rps(pmv(c),pmv(d)))+(rcn(pmv(d))-rps(pmv(d),pmv(c)))
assert all(all(0 < LB(m,rpt(i)+rcn(i)) for m in range(6)) and pmu(i) < NC and pmv(i) < NC and pmu(pmv(i)) == i and pmv(pmu(i)) == i and rix(rpt(i)+rcn(i)) == i and rcn(i) <= cw(i)*cq(i) and (NC <= i+1 or 0 < adj(i,i+1) or cr(i) == 0) and (NC <= i+NR() or 0 < adj(i,i+NR())) and all(rro(rpt(i)+t) == i and all(rix(rpt(i)+u) < rix(rpt(i)+t) for u in range(t)) for t in range(rcn(i)+1)) and all(rps(i,rix(rpt(i)+t)) == t and rpt(rix(rpt(i)+t))+rcn(rix(rpt(i)+t)) < rpt(i) and rix(rpt(i)+t) < rpa(rix(rpt(i)+t)) and (rpa(rix(rpt(i)+t)) == i or rps(i,rpa(rix(rpt(i)+t))) < rcn(i)) for t in range(rcn(i))) for i in range(NC))
def nh(m: Nat) -> Nat:
    return 11 if m == 0 else 0
def o2(m: Nat) -> Nat:
    return NK(m)+NK(m)
def o3(m: Nat) -> Nat:
    return o2(m)+nh(m)
def o4(m: Nat) -> Nat:
    return o3(m)+nh(m)
def o5(m: Nat) -> Nat:
    return o4(m)+NO(m)
def NL(m: Nat) -> Nat:
    return o5(m)+NQ(m)
def LV(m: Nat, k: Nat, c: Nat) -> Real:
    return ((((UU(m,k,c) if k < NK(m) else fb(m,k-NK(m),c)*vh(HK(m,k-NK(m)),c)) if k < o2(m) else vh(k-o2(m),c)) if k < o3(m) else yh(k-o3(m),c)) if k < o4(m) else gg(go(m)+(k-o4(m)),c))*vol(c) if k < o5(m) else (10.0 if pin(m,k-o5(m)) == c else 0.0)
def off(m: Nat) -> Nat: ...
def rm(r: Nat) -> Nat: ...
@table(off(6),NC)
def LW(r: Nat, c: Nat) -> Real:
    return LV(rm(r),r-off(rm(r)),c)
@table(off(6),NC)
def YY(r: Nat, i: Nat) -> Real:
    m = rm(r)
    p = rpt(i)
    w = cw(i)
    return (LW(r,pmu(i))-sum(sum(LB(m,p+(w*a+t))*YY(r,rix(p+(w*a+t))) if rix(p+(w*a+t)) < i else 0 for t in range(min(w,rcn(i)-w*a))) for a in range(cq(i))))/LB(m,p+rcn(i))
@table(6,NL(0),NL(0))
def GY0(m: Nat, k: Nat, l: Nat) -> Real:
    o = off(m)
    return sum(YY(o+k,c)*YY(o+l,c) for c in range(NC)) if l <= k and k < NL(m) else 0
def GY(m: Nat, k: Nat, l: Nat) -> Real:
    return GY0(m,k,l) if l <= k else GY0(m,l,k)
def WW(m: Nat, k: Nat, l: Nat) -> Real: ...
@table(6,NL(0),NL(0))
def GW(m: Nat, k: Nat, p: Nat) -> Real:
    return sum(GY(m,p,q)*WW(m,k,q) for q in range(NL(m)))
def dg(a: Nat, b: Nat, n: Nat, k: Nat, l: Nat) -> Real:
    return sum(1.0 if k == a+j and l == b+j else 0.0 for j in range(n))
def MM(m: Nat, k: Nat, l: Nat) -> Real:
    return dg(o2(m),o3(m),nh(m),k,l)+dg(o4(m),o4(m),NO(m),k,l)-dg(o5(m),o5(m),NQ(m),k,l)-dg(0,NK(m),NK(m),k,l)-(MA(m,k,l) if k < NK(m) and l < NK(m) else 0)
assert all(all(rm(off(m)+k) == m for k in range(NL(m))) and psd(NL(m), lambda k, l: MM(m,k,l)+2*WW(m,k,l)-sum(WW(m,k,p)*GW(m,l,p) for p in range(NL(m)))) for m in range(6))
def GN(m: Nat) -> Real:
    return sum(gg(go(m)+j,c)*gg(go(m)+j,c)*vol(c) for j in range(NO(m)) for c in range(NC))
assert -88.247796 <= show(19*MU()-HH/2+ENN-2*sum(mult(m)*GN(m) for m in range(6))) #LB
```

The certificate's arrays, by value or by size: pmv: 47775; pmu: 47775; rpt: 47776; rcn: 47775; rix: 1101079; rro: 1101079; rpa: 47775; cw: 47775; cq: 47775; gn = [12, 51, 28]; gc: 3 × 51; ga: 3 × 51; gr: 30001; NG = 30000; NB = 57; bl: 57; be: 57; bc: 57; C0: 10 × 57; NP = [318, 280, 252, 151, 89, 77]; NJ = [34, 25, 18, 16, 7, 6]; NK = [176, 139, 95, 59, 28, 4]; cl: 6 × 318; jk: 6 × 34; jb: 6 × 34; ac: 6 × 318; rg: 6 × 318; HC: 318; FF: 6 × 176 × 318; R0: 6 × 176 × 176; HK: 6 × 176; MU = -0.39908192427594824; NR = 91; NZ = 525; xr: 92; xz: 526; chi: 47775 × 12; vh: 11 × 47775; tau: 47775; lam: 47775; ub: 15; uj: 6 × 188; uz: 6 × 188; uc: 6 × 176 × 188; ur: 6 × 91 × 30; NO = [10, 2, 0, 0, 0, 0]; go = [0, 10, 12, 12, 12, 12, 12]; gg: 12 × 47775; NQ = [85, 49, 43, 40, 35, 29]; pin: 6 × 85; off = [0, 469, 798, 1031, 1189, 1280, 1317]; rm: 1317; WW: 6 × 469 × 469.

The calls to `show` printed:

```text
[-81.68682877923742412176691 +/- 1.04e-18]
[-88.24779538904520271278972 +/- 2.57e-24]
```

## Proof

Comments that start with `-->` or `/->` are Lean's own output: what is new in the first goal and its hypotheses before the next tactic, apart from very long entries. In them, … is a subterm that hasn't changed since that goal or hypothesis was last shown.

```lean
set_option maxHeartbeats 400000
noncomputable section
open MeasureTheory Finset Numerics Real
section
variable {α β ι 𝕜 : Type*} [MeasurableSpace α] [MeasurableSpace β] [RCLike 𝕜] {μ : Measure α}
def HI (μ : Measure α) (f : α → 𝕜) (v : 𝕜) : Prop := Integrable f μ ∧ ∫ x, f x ∂μ = v
section
variable {f g : α → 𝕜} {a b : 𝕜}
lemma HI.of (h : Integrable f μ) : HI μ f (∫ x, f x ∂μ) := ⟨h,rfl⟩
lemma HI.add (h : HI μ f a) (k : HI μ g b) : HI μ (fun x => f x+g x) (a+b) := ⟨h.1.add k.1, by rw [integral_add h.1 k.1,h.2,k.2]⟩
lemma HI.sub (h : HI μ f a) (k : HI μ g b) : HI μ (fun x => f x-g x) (a-b) := ⟨h.1.sub k.1, by rw [integral_sub h.1 k.1,h.2,k.2]⟩
lemma HI.mul (h : HI μ f a) (c : 𝕜) : HI μ (fun x => c*f x) (c*a) := ⟨h.1.const_mul c, by rw [integral_const_mul,h.2]⟩
lemma HI.sum (s : Finset ι) {f : ι → α → 𝕜} {a : ι → 𝕜} (h : ∀ i ∈ s, HI μ (f i) (a i)) : HI μ (fun x => ∑ i ∈ s, f i x) (∑ i ∈ s, a i) := …  -- left out, as it's much like another proof
lemma HI.cg (h : HI μ f a) (k : ∀ x, g x = f x) (l : b = a) : HI μ g b := by rwa [funext k,l]
end
lemma HI.le {f g : α → ℝ} {a b} (h : HI μ f a) (k : HI μ g b) (l : ∀ x, f x ≤ g x) : a ≤ b := h.2 ▸ k.2 ▸ integral_mono h.1 k.1 l
lemma HI.ale {f g : α → ℝ} {a b} (h : HI μ f a) (k : HI μ g b) (l : ∀ᵐ x ∂μ, f x ≤ g x) : a ≤ b := h.2 ▸ k.2 ▸ integral_mono_ae h.1 k.1 l
lemma HI.pos {f : α → ℝ} {a} (h : HI μ f a) (l : ∀ x, 0 ≤ f x) : 0 ≤ a := h.2 ▸ integral_nonneg l
lemma HI.re {f : α → ℂ} {a} (h : HI μ f a) : HI μ (fun x => (f x).re) a.re := ⟨h.1.re, h.2 ▸ integral_re h.1⟩
lemma HI.cx {f : α → ℝ} {a} (h : HI μ f a) : HI μ (fun x => (f x:ℂ)) (a:ℂ) := ⟨h.1.ofReal, h.2 ▸ integral_ofReal⟩
structure BM (f : α → ℝ) : Prop where
  m : Measurable f
  b : ∃ C, ∀ x, |f x| ≤ C
variable {f g : α → ℝ}
lemma BM.const (c : ℝ) : BM fun _ : α => c := ⟨measurable_const,_,fun _ => le_rfl⟩
lemma BM.add : BM f → BM g → BM fun x => f x+g x := fun ⟨a,_,b⟩ ⟨c,_,d⟩ => ⟨a.add c,_,fun x => (abs_add_le _ _).trans (add_le_add (b x) (d x))⟩
lemma BM.mul : BM f → BM g → BM fun x => f x*g x := …  -- left out, as it's much like another proof
lemma BM.sub (h : BM f) (k : BM g) : BM fun x => f x-g x := by simpa [sub_eq_add_neg] using h.add ((BM.const (-1)).mul k)
lemma BM.sq (h : BM f) : BM fun x => f x^2 := by simpa [pow_two] using h.mul h
lemma BM.div (h : BM f) (c : ℝ) : BM fun x => f x/c := h.mul (.const _)
lemma BM.sum (s : Finset ι) {f : ι → α → ℝ} (h : ∀ i ∈ s, BM (f i)) : BM fun x => ∑ i ∈ s, f i x := by
  rw [← Finset.sum_fn]; exact sum_induction _ BM (fun _ _ => BM.add) (.const 0) h
lemma BM.comp (h : BM f) {k : β → α} (m : Measurable k) : BM fun x => f (k x) := ⟨h.1.comp m,h.2.imp fun _ b _ => b _⟩
lemma BM.ev (h : BM f) (i : ι) : BM fun x : ι → α => f (x i) := h.comp (measurable_pi_apply i)
lemma BM.hi (h : BM f) (μ : Measure α) [IsFiniteMeasure μ] : HI μ f (∫ x, f x ∂μ) := by
  obtain ⟨m,C,b⟩ := h; /-> m : Measurable f;  C : ℝ;  b : ∀ (x : α), |f x| ≤ C -/ exact .of (.of_bound m.aestronglyMeasurable C (.of_forall b))
end
syntax "bm" : tactic
macro_rules | `(tactic| bm) => `(tactic| first | with_reducible assumption | with_reducible exact BM.const _ | ((with_reducible first | apply BM.add | apply BM.sub | apply BM.mul | apply BM.sq | apply BM.div | (apply BM.sum; intro _ _)) <;> bm) | with_reducible solve_by_elim (maxDepth := 4) [BM.ev])
macro "sc" i:ident h:ident : tactic => `(tactic| refine Finset.sum_congr rfl fun $i $h => ?_)
syntax "sr" : tactic
macro_rules | `(tactic| sr) => `(tactic| first | ring1 | (apply Finset.sum_congr rfl; intro _ _; sr))
macro "fp" : tactic => `(tactic| fun_prop)
macro "ps" : tactic => `(tactic| positivity)
macro "fs" : tactic => `(tactic| (field_simp <;> ring1))
lemma mR {n m : ℕ} (h : n ∈ range m) : n< m := mem_range.1 h
macro "sm" : tactic => `(tactic| simp only [Finset.mul_sum,Finset.sum_mul,Finset.sum_div,← Finset.sum_add_distrib,← Finset.sum_sub_distrib,← Finset.sum_neg_distrib])
lemma sqs {ι} (s : Finset ι) (f : ι → ℝ) : (∑ i ∈ s, f i)^2 = ∑ i ∈ s, ∑ j ∈ s, f i*f j := by rw [sq,sum_mul_sum]
lemma sum3 {ι κ γ M} [AddCommMonoid M] (s : Finset ι) (t : Finset κ) (u : Finset γ) (f : ι → κ → γ → M) : ∑ i ∈ s, ∑ j ∈ t, ∑ k ∈ u, f i j k = ∑ j ∈ t, ∑ k ∈ u, ∑ i ∈ s, f i j k := by
  rw [sum_comm]; sc j h; rw [sum_comm]
lemma gram {ι κ} (s : Finset ι) (t : Finset κ) (w : ι → ℝ) (a : κ → ℝ) (f : κ → ι → ℝ) : ∑ i ∈ s, (∑ k ∈ t, a k*f k i)^2*w i = ∑ k ∈ t, ∑ l ∈ t, a k*a l*∑ i ∈ s, f k i*f l i*w i := by
  simp only [sqs,sum_mul,mul_sum]; rw [sum3]; /-> ⊢ ∑ j ∈ t, ∑ k ∈ t, ∑ i ∈ s, a j * f j i * (a k * f k i) * w i = ∑ x ∈ t, ∑ x_1 ∈ t, ∑ i ∈ s, a x * a x_1 * (f x i * f x_1 i * w i) -/ sr
lemma quad (s t : Finset ℕ) (z : ℕ → ℝ) (W G : ℕ → ℕ → ℝ) : ∑ p ∈ s, ∑ q ∈ s, (∑ k ∈ t, z k*W k p)*(∑ k ∈ t, z k*W k q)*G p q = ∑ k ∈ t, ∑ l ∈ t, z k*(∑ p ∈ s, W k p*∑ q ∈ s, G p q*W l q)*z l := by
  simp only [sum_mul_sum]; simp only [sum_mul,mul_sum]; simp only [sum3 s t t]; /-> ⊢ ∑ j ∈ t, ∑ k ∈ t, ∑ i ∈ s, ∑ i_1 ∈ s, z j * W j i * (z k * W k i_1) * G i i_1 = ∑ x ∈ t, ∑ x_1 ∈ t, ∑ x_2 ∈ s, ∑ i ∈ s, z x * (W x x_2 * (G x_2 i * W x_1 i)) * z x_1 -/ sr
def II : Finset ℤ := Icc (-5) 5
lemma II6 {n} (h : n ∈ II) : n.natAbs<6 := by simp [II] at h; /-> h : -5 ≤ n ∧ n ≤ 5 -/ omega
lemma IIneg (f : ℤ → ℝ) : ∑ n ∈ II, f (-n) = ∑ n ∈ II, f n := sum_equiv (Equiv.neg ℤ) (by simp [II]; omega) (by simp)
lemma IIm (f : ℕ → ℝ) : ∑ n ∈ II, f n.natAbs = ∑ m ∈ range 6, mult m*f m := by
  rw [show II = {-5,-4,-3,-2,-1,0,1,2,3,4,5} by decide]; simp [sum_range_succ,mult]; /-> ⊢ f 5 + (f 4 + (f 3 + (f 2 + (f 1 + (f 0 + (f 1 + (f 2 + (f 3 + (f 4 + f 5))))))))) = f 0 + 2 * f 1 + 2 * f 2 + 2 * f 3 + 2 * f 4 + 2 * f 5 -/ ring
lemma II0 (f : ℤ → ℝ) : ∑ n ∈ II, (if n.natAbs=0 then f n else 0) = f 0 := by simp [II]
def cas (n : ℤ) (t : ℝ) := cos (n*t)+sin (n*t)
end
noncomputable section
open MeasureTheory Finset Numerics Real
def ze (x : Space) : ℂ := ⟨x 0,x 1⟩
def pt (c : ℝ) : Space := !₂[0,0,c]
def sp (p : ℂ × ℝ) : Space := !₂[p.1.re,p.1.im,p.2]
lemma nsq (x : Space) : ‖x‖^2 = x 0^2+x 1^2+x 2^2 := by simp [EuclideanSpace.norm_sq_eq,Fin.sum_univ_three]
lemma spm : MeasurePreserving sp ∧ MeasurableEmbedding sp := by
  let e : ℂ × ℝ ≃ᵐ Space := ((Complex.measurableEquivPi.prodCongr (.refl ℝ)).trans .prodComm).trans ((MeasurableEquiv.piFinSuccAbove (fun _ : Fin 3 => ℝ) 2).symm.trans (MeasurableEquiv.toLp 2 _))
  have : sp = e := by ext p i; /-> p : ℂ × ℝ;  i : Fin 3  ⊢ (sp p).ofLp i = (e p).ofLp i -/ fin_cases i <;> rfl
  rw [this]; refine ⟨?_,e.measurableEmbedding⟩
  --> ⊢ MeasurePreserving (⇑e) volume volume
  exact ((PiLp.volume_preserving_toLp (Fin 3)).comp (volume_preserving_piFinSuccAbove (fun _ : Fin 3 => ℝ) 2).symm).comp (Measure.measurePreserving_swap.comp (Complex.volume_preserving_equiv_pi.prod (.id volume)))
def Ga (b : ℝ) (p x : Space) : ℝ := exp (-b*‖x-p‖^2)
def mon (l k : ℕ) (z : ℂ) : ℂ := (starRingEnd ℂ z)^l*z^k
lemma cmom (l k : ℕ) {b : ℝ} (hb : 0< b) : HI volume (fun z : ℂ => mon l k z*(exp (-b*‖z‖^2):ℝ)) ((if l=k then l.factorial/b^l*(π/b) else 0:ℝ):ℂ) := by
  have A := Complex.integral_rpow_mul_exp_neg_mul_rpow (p:=2) (q:=(l+k:ℕ)) (by norm_num) (by have := (l+k).cast_nonneg (α:=ℝ); linarith) hb
  --> A : ∫ (x : ℂ), ‖x‖ ^ ↑(l + k) * rexp (-b * ‖x‖ ^ 2) = 2 * π / 2 * b ^ (-(↑(l + k) + 2) / 2) * Gamma ((↑(l + k) + 2) / 2)
  simp only [rpow_natCast,rpow_two] at A
  --> A : ∫ (x : ℂ), ‖x‖ ^ (l + k) * rexp (-b * ‖x‖ ^ 2) = …
  constructor
  --> ⊢ Integrable (fun z => mon l k z * ↑(rexp (-b * ‖z‖ ^ 2))) volume
  · rw [← integrable_norm_iff (by unfold mon; /-> ⊢ AEStronglyMeasurable (fun z => (starRingEnd ℂ) z ^ l * z ^ k * ↑(rexp (-b * ‖z‖ ^ 2))) volume -/ fun_prop)]
    --> ⊢ Integrable (fun a => ‖mon l k a * ↑(rexp (-b * ‖a‖ ^ 2))‖) volume
    simp only [mon,norm_mul,norm_pow,Complex.norm_conj,Complex.norm_real,norm_eq_abs,abs_exp,← pow_add]
    --> ⊢ Integrable (fun a => ‖a‖ ^ (l + k) * rexp (-b * ‖a‖ ^ 2)) volume
    apply Integrable.of_integral_ne_zero; rw [A]; /-> ⊢ 2 * π / 2 * b ^ (-(↑(l + k) + 2) / 2) * Gamma ((↑(l + k) + 2) / 2) ≠ 0 -/ positivity
  --> ⊢ ∫ (x : ℂ), … x = …
  split_ifs with h
  --> h : l = k
  --> ⊢ ∫ (x : ℂ), (fun z => mon l k z * ↑(rexp (-b * ‖z‖ ^ 2))) x = ↑(↑l.factorial / b ^ l * (π / b))
  · subst h
    --> A : ∫ (x : ℂ), ‖x‖ ^ (l + l) * rexp (-b * ‖x‖ ^ 2) = 2 * π / 2 * b ^ (-(↑(l + l) + 2) / 2) * Gamma ((↑(l + l) + 2) / 2)
    --> ⊢ ∫ (x : ℂ), (fun z => mon l l z * ↑(rexp (-b * ‖z‖ ^ 2))) x = ↑(↑l.factorial / b ^ l * (π / b))
    have : ∀ z, mon l l z = (‖z‖^(l+l):ℝ) := fun z => by rw [mon,← mul_pow,Complex.conj_mul']; push_cast; /-> z : ℂ  ⊢ (↑‖z‖ ^ 2) ^ l = ↑‖z‖ ^ (l + l) -/ ring
    simp only [this,← Complex.ofReal_mul]; rw [integral_complex_ofReal,A]; congr 1
    --> ⊢ 2 * π / 2 * b ^ (-(↑(l + l) + 2) / 2) * Gamma ((↑(l + l) + 2) / 2) = ↑l.factorial / b ^ l * (π / b)
    rw [neg_div,show (((l+l:ℕ):ℝ)+2)/2=l+1 by push_cast; ring,Gamma_nat_eq_factorial,rpow_neg hb.le,rpow_add_one hb.ne',rpow_natCast]; /-> ⊢ 2 * π / 2 * (b ^ l * b)⁻¹ * ↑l.factorial = ↑l.factorial / b ^ l * (π / b) -/ field_simp
  --> h : ¬l = k  ⊢ ∫ (x : ℂ), (fun z => mon l k z * ↑(rexp (-b * ‖z‖ ^ 2))) x = ↑0
  · let u := Circle.exp (π/(k-l))
    have hu : mon l k u = -1 := by
      have : (k-l:ℂ) ≠ 0 := sub_ne_zero.2 (by exact_mod_cast Ne.symm h)
      simp only [mon,u,Circle.coe_exp,← Complex.exp_conj,← Complex.exp_nat_mul,← Complex.exp_add,map_mul,Complex.conj_ofReal,Complex.conj_I]
      --> ⊢ Complex.exp (↑l * (↑(π / (↑k - ↑l)) * -Complex.I) + ↑k * (↑(π / (↑k - ↑l)) * Complex.I)) = -1
      rw [← Complex.exp_pi_mul_I]; congr 1; push_cast; field_simp; /-> ⊢ -↑l + ↑k = ↑k - ↑l -/ ring
    have e : ∀ z, mon l k (u*z) = -mon l k z := fun z => by rw [← neg_one_mul,← hu]; simp only [mon,map_mul]; /-> z : ℂ  ⊢ ((starRingEnd ℂ) ↑u * (starRingEnd ℂ) z) ^ l * (↑u * z) ^ k = (starRingEnd ℂ) ↑u ^ l * ↑u ^ k * ((starRingEnd ℂ) z ^ l * z ^ k) -/ ring
    have := (rotation u).measurePreserving.integral_comp (rotation u).toHomeomorph.measurableEmbedding (fun z : ℂ => mon l k z*(exp (-b*‖z‖^2):ℝ))
    --> this : ∫ (x : ℂ), mon l k ((rotation u) x) * ↑(rexp (-b * ‖(rotation u) x‖ ^ 2)) ∂volume = ∫ (y : ℂ), mon l k y * ↑(rexp (-b * ‖y‖ ^ 2)) ∂volume
    simp only [rotation_apply,e,norm_mul,Circle.norm_coe,one_mul,neg_mul,integral_neg,Complex.ofReal_zero] at this ⊢
    --> this : -∫ (a : ℂ), mon l k a * ↑(rexp (-(b * ‖a‖ ^ 2))) ∂volume = ∫ (y : ℂ), mon l k y * ↑(rexp (-(b * ‖y‖ ^ 2))) ∂volume
    --> ⊢ ∫ (x : ℂ), mon l k x * ↑(rexp (-(b * ‖x‖ ^ 2))) = 0
    linear_combination -this/2
lemma zmom (A B C : ℝ) {b : ℝ} (hb : 0< b) : HI volume (fun z : ℝ => (A+B*z+C*z^2)*exp (-b*z^2)) ((A+C/(2*b))*√(π/b)) := by
  have I (A B C : ℝ) : Integrable fun z : ℝ => (A+B*z+C*z^2)*exp (-b*z^2) := by
    refine ((((integrable_exp_neg_mul_sq hb).const_mul A).add ((integrable_mul_exp_neg_mul_sq hb).const_mul B)).add ((integrable_rpow_mul_exp_neg_mul_sq hb (s:=2) (by norm_num)).const_mul C)).congr (.of_forall fun x => ?_)
    --> x : ℝ
    --> ⊢ (((fun x => A * rexp (-b * x ^ 2)) + fun x => B * (x * rexp (-b * x ^ 2))) + fun x => C * (x ^ 2 * rexp (-b * x ^ 2))) x = … x
    simp; /-> ⊢ A * rexp (-(b * x ^ 2)) + B * (x * rexp (-(b * x ^ 2))) + C * (x ^ 2 * rexp (-(b * x ^ 2))) = (A + B * x + C * x ^ 2) * rexp (-(b * x ^ 2)) -/ ring
  have Z := integral_eq_zero_of_hasDerivAt_of_integrable (fun x => ?_) (I (-C/(2*b)) B C) (I (-B/(2*b)) (-C/(2*b)) 0)
  --> Z : ∫ (x : ℝ), (-C / (2 * b) + B * x + C * x ^ 2) * rexp (-b * x ^ 2) = 0
  · exact (HI.add ⟨I _ _ _,Z⟩ (HI.mul ⟨integrable_exp_neg_mul_sq hb,integral_gaussian b⟩ (A+C/(2*b)))).cg (fun x => by ring) (by ring)
  --> x : ℝ
  --> ⊢ HasDerivAt (fun z => (-B / (2 * b) + -C / (2 * b) * z + 0 * z ^ 2) * rexp (-b * z ^ 2)) ((-C / (2 * b) + B * x + C * x ^ 2) * rexp (-b * x ^ 2)) x
  · refine (((((hasDerivAt_id' x).const_mul _).const_add _).fun_add ((hasDerivAt_pow 2 x).const_mul _)).fun_mul ((hasDerivAt_pow 2 x).const_mul _).exp).congr_deriv ?_
    --> ⊢ (-C / (2 * b) * 1 + 0 * (↑2 * x ^ (2 - 1))) * rexp (-b * x ^ 2) + (-B / (2 * b) + -C / (2 * b) * x + 0 * x ^ 2) * (rexp (-b * x ^ 2) * (-b * (↑2 * x ^ (2 - 1)))) = (-C / (2 * b) + B * x + C * x ^ 2) * rexp (-b * x ^ 2)
    norm_num; field_simp; /-> ⊢ -C + -(2 * b * x * (-B + -(C * x))) = -C + 2 * b * x * B + C * 2 * b * x ^ 2 -/ ring
lemma zesp (p) : ze (sp p) = p.1 := rfl
lemma mom (l k : ℕ) (A B C c : ℝ) {b : ℝ} (hb : 0< b) : HI volume (fun x : Space => mon l k (ze x)*((A+B*(x 2-c)+C*(x 2-c)^2)*Ga b (pt c) x:ℝ)) (((A+C/(2*b))*mo l k b:ℝ):ℂ) := by
  have h := cmom l k hb
  --> h : HI volume (fun z => mon l k z * ↑(rexp (-b * ‖z‖ ^ 2))) ↑(if l = k then ↑l.factorial / b ^ l * (π / b) else 0)
  have g := (zmom A B C hb).cx
  --> g : HI volume (fun x => ↑((A + B * x + C * x ^ 2) * rexp (-b * x ^ 2))) ↑((A + C / (2 * b)) * √(π / b))
  have g2 := g.2; rw [← integral_sub_right_eq_self _ c] at g2
  --> g2 : ∫ (x : ℝ), ↑((A + B * (x - c) + C * (x - c) ^ 2) * rexp (-b * (x - c) ^ 2)) ∂volume = ↑((A + C / (2 * b)) * √(π / b))
  have H := HI.of (h.1.mul_prod (g.1.comp_sub_right c))
  --> H : HI (volume.prod volume) (fun z => mon l k z.1 * ↑(rexp (-b * ‖z.1‖ ^ 2)) * ↑((A + B * (z.2 - c) + C * (z.2 - c) ^ 2) * rexp (-b * (z.2 - c) ^ 2))) (∫ (x : ℂ × ℝ), mon l k x.1 * ↑(rexp (-b * ‖x.1‖ ^ 2)) * ↑((A + B * (x.2 - c) + C * (x.2 - c) ^ 2) * rexp (-b * (x.2 - c) ^ 2)) ∂volume.prod volume)
  unfold HI; rw [← spm.1.integrable_comp_emb spm.2,← spm.1.integral_comp spm.2]
  --> ⊢ Integrable (… ∘ sp) volume ∧ ∫ (x : ℂ × ℝ), mon l k (ze (sp x)) * ↑((A + B * ((sp x).ofLp 2 - c) + C * ((sp x).ofLp 2 - c) ^ 2) * Ga b (pt c) (sp x)) ∂volume = ↑((A + C / (2 * b)) * mo l k b)
  refine H.cg (fun p => ?_) (Eq.trans ?_ ((congrArg₂ (·*·) h.2 g2).symm.trans (integral_prod_mul _ _).symm))
  --> p : ℂ × ℝ
  --> ⊢ … p = mon l k p.1 * ↑(rexp (-b * ‖p.1‖ ^ 2)) * ↑((A + B * (p.2 - c) + C * (p.2 - c) ^ 2) * rexp (-b * (p.2 - c) ^ 2))
  · have : Ga b (pt c) (sp p) = exp (-b*‖p.1‖^2)*exp (-b*(p.2-c)^2) := by
      rw [Ga,← exp_add,nsq,Complex.sq_norm]; simp [sp,pt,Complex.normSq_apply]; /-> ⊢ -(b * (p.1.re ^ 2 + p.1.im ^ 2 + (p.2 - c) ^ 2)) = -(b * (p.1.re * p.1.re + p.1.im * p.1.im)) + -(b * (p.2 - c) ^ 2) -/ ring
    simp only [Function.comp,this,zesp,show sp p 2=p.2 from rfl]; push_cast; /-> ⊢ mon l k p.1 * ((↑A + ↑B * (↑p.2 - ↑c) + ↑C * (↑p.2 - ↑c) ^ 2) * (Complex.exp (-↑b * ↑‖p.1‖ ^ 2) * Complex.exp (-↑b * (↑p.2 - ↑c) ^ 2))) = mon l k p.1 * Complex.exp (-↑b * ↑‖p.1‖ ^ 2) * ((↑A + ↑B * (↑p.2 - ↑c) + ↑C * (↑p.2 - ↑c) ^ 2) * Complex.exp (-↑b * (↑p.2 - ↑c) ^ 2)) -/ ring
  --> ⊢ ↑((A + C / (2 * b)) * mo l k b) = ↑(if l = k then ↑l.factorial / b ^ l * (π / b) else 0) * ↑((A + C / (2 * b)) * √(π / b))
  · rw [← Complex.ofReal_mul]; congr 1; simp only [mo,gv]; /-> ⊢ ((A + C / (2 * b)) * if l = k then ↑l.factorial / b ^ l * (π / b * √(π / b)) else 0) = … * ((A + C / (2 * b)) * √(π / b)) -/ split_ifs <;> ring
lemma Gmul {a d : ℝ} (h : 0< a+d) (p q x) : Ga a p x*Ga d q x = Ga (a*d/(a+d)) q p*Ga (a+d) ((a/(a+d))•p+(d/(a+d))•q) x := by
  simp only [Ga,← exp_add,nsq]; congr 1; simp; field_simp; ring
lemma Gpt {a d : ℝ} (h : 0< a+d) (c e x) : Ga a (pt c) x*Ga d (pt e) x = kk a c d e*Ga (a+d) (pt (cc a c d e)) x := by
  simp only [Ga,kk,cc,← exp_add,nsq]; congr 1; simp [pt]; field_simp; /-> ⊢ (-(a * (x.ofLp 0 ^ 2 + x.ofLp 1 ^ 2 + (x.ofLp 2 - c) ^ 2)) + -(d * (x.ofLp 0 ^ 2 + x.ofLp 1 ^ 2 + (x.ofLp 2 - e) ^ 2))) * (a + d) ^ 2 = -(a * d * (a + d) * (c - e) ^ 2) + (-d + -a) * ((x.ofLp 0 ^ 2 + x.ofLp 1 ^ 2) * (a + d) ^ 2 + (x.ofLp 2 * (a + d) - (a * c + d * e)) ^ 2) -/ ring
lemma mom0 (l k : ℕ) (c : ℝ) {b : ℝ} (hb : 0< b) : HI volume (fun x : Space => mon l k (ze x)*Ga b (pt c) x) (mo l k b:ℂ) := by simpa using mom l k 1 0 0 c hb
lemma mom2 (l k : ℕ) {a d : ℝ} (h : 0< a+d) (c e) : HI volume (fun x : Space => mon l k (ze x)*(Ga a (pt c) x*Ga d (pt e) x:ℝ)) ((kk a c d e*mo l k (a+d):ℝ):ℂ) :=
  ((mom0 l k (cc a c d e) h).mul (kk a c d e)).cg (fun x => by rw [Gpt h]; push_cast; ring) (by simp)
lemma moms (m n : ℕ) (H : m=0 ∨ m≤1 ∧ n≤1) (q) {b : ℝ} (hb : 0< b) : HI volume (fun x : Space => mon m n (ze x)*Ga b q x) (gv b*(mon m n (ze q)+if m*n=1 then 1/(b:ℂ) else 0)) := by
  have A (i j) : HI volume (fun x : Space => mon i j (ze (x-q))*Ga b (pt 0) (x-q)) (mo i j b:ℂ) := ⟨(mom0 i j 0 hb).1.comp_sub_right q,(integral_sub_right_eq_self _ q).trans (mom0 i j 0 hb).2⟩
  refine (HI.sum (range (m+1)) fun i _ => HI.sum (range (n+1)) fun j _ => (A i j).mul (m.choose i*n.choose j*mon (m-i) (n-j) (ze q))).cg (fun x => ?_) ?_
  --> x : Space
  --> ⊢ mon m n (ze x) * ↑(Ga b q x) = ∑ i ∈ range (m + 1), ∑ i_1 ∈ range (n + 1), ↑(m.choose i) * ↑(n.choose i_1) * mon (m - i) (n - i_1) (ze q) * (mon i i_1 (ze (x - q)) * ↑(Ga b (pt 0) (x - q)))
  · rw [show ze x = ze (x-q)+ze q by simp [ze,Complex.ext_iff],show Ga b (pt 0) (x-q)=Ga b q x by simp only [Ga,nsq]; /-> ⊢ rexp (-b * ((x - q - pt 0).ofLp 0 ^ 2 + (x - q - pt 0).ofLp 1 ^ 2 + (x - q - pt 0).ofLp 2 ^ 2)) = rexp (-b * ((x - q).ofLp 0 ^ 2 + (x - q).ofLp 1 ^ 2 + (x - q).ofLp 2 ^ 2)) -/ simp [pt]]
    --> ⊢ mon m n (ze (x - q) + ze q) * ↑(Ga b q x) = ∑ i ∈ range (m + 1), ∑ i_1 ∈ range (n + 1), … * (mon i i_1 (ze (x - q)) * ↑(Ga b q x))
    simp only [mon,map_add,add_pow]; rw [sum_mul_sum]; sm; /-> ⊢ ∑ x_1 ∈ range (m + 1), ∑ i ∈ range (n + 1), (starRingEnd ℂ) (ze (x - q)) ^ x_1 * (starRingEnd ℂ) (ze q) ^ (m - x_1) * ↑(m.choose x_1) * (ze (x - q) ^ i * ze q ^ (n - i) * ↑(n.choose i)) * ↑(Ga b q x) = ∑ i ∈ range (m + 1), ∑ i_1 ∈ range (n + 1), ↑(m.choose i) * ↑(n.choose i_1) * ((starRingEnd ℂ) (ze q) ^ (m - i) * ze q ^ (n - i_1)) * ((starRingEnd ℂ) (ze (x - q)) ^ i * ze (x - q) ^ i_1 * ↑(Ga b q x)) -/ sr
  --> ⊢ ↑(gv b) * … = ∑ i ∈ range (m + 1), ∑ i_1 ∈ range (n + 1), ↑(m.choose i) * ↑(n.choose i_1) * mon (m - i) (n - i_1) (ze q) * ↑(mo i i_1 b)
  · rcases H with rfl|⟨h,k⟩
    --> ⊢ ↑(gv b) * (mon 0 n (ze q) + if 0 * n = 1 then 1 / ↑b else 0) = ∑ i ∈ range (0 + 1), ∑ i_1 ∈ range (n + 1), ↑(Nat.choose 0 i) * ↑(n.choose i_1) * mon (0 - i) (n - i_1) (ze q) * ↑(mo i i_1 b)
    · simp [mo,apply_ite Complex.ofReal,mul_comm]
    --> h : m ≤ 1;  k : n ≤ 1
    · interval_cases m <;> interval_cases n <;> simp [sum_range_succ,mo,mon] <;> ring
lemma conv (m n : ℕ) (H : m=0 ∨ m≤1 ∧ n≤1) {a d : ℝ} (h : 0< a+d) (e x) : HI volume (fun y : Space => mon m n (ze y)*(Ga a x y*Ga d (pt e) y:ℝ)) (gv (a+d)*Ga (a*d/(a+d)) (pt e) x*((a/(a+d):ℝ)^(m+n)*mon m n (ze x)+if m*n=1 then 1/((a+d:ℝ):ℂ) else 0)) := by
  refine ((moms m n H ((a/(a+d))•x+(d/(a+d))•pt e) h).mul (Ga (a*d/(a+d)) (pt e) x)).cg (fun y => by rw [Gmul h]; push_cast; ring) ?_
  --> ⊢ … * … = ↑(Ga (a * d / (a + d)) (pt e) x) * (↑(gv (a + d)) * (mon m n (ze ((a / (a + d)) • x + (d / (a + d)) • pt e)) + if m * n = 1 then 1 / ↑(a + d) else 0))
  have (s t : ℝ) : ze (s•x+t•pt e) = s*ze x := by simp [ze,pt,Complex.ext_iff]
  simp only [this,mon,map_mul,Complex.conj_ofReal]; /-> ⊢ … * (↑(a / (a + d)) ^ (m + n) * ((starRingEnd ℂ) (ze x) ^ m * ze x ^ n) + …) = ↑(Ga (a * d / (a + d)) (pt e) x) * (↑(gv (a + d)) * ((↑(a / (a + d)) * (starRingEnd ℂ) (ze x)) ^ m * (↑(a / (a + d)) * ze x) ^ n + …)) -/ ring
def om (n : ℤ) : ℂ := ⟨1,if 0≤ n then -1 else 1⟩
def Yn (n : ℤ) (x : Space) : ℝ := (om n*ze x^n.natAbs).re
lemma Yconv (n) {a d : ℝ} (h : 0< a+d) (e x) : HI volume (fun y => Yn n y*(Ga a x y*Ga d (pt e) y)) (Yn n x*(Ga (a*d/(a+d)) (pt e) x*(gv (a+d)*(a/(a+d))^n.natAbs))) := by
  refine ((conv 0 n.natAbs (.inl rfl) h e x).mul (om n)).re.cg (fun y => ?_) ?_ <;> (rw [Yn,← Complex.re_mul_ofReal]; congr 1; simp [mon]; ring)
lemma Yorth (n k) {a d : ℝ} (h : 0< a+d) (c e) : HI volume (fun x => Yn n x*Yn k x*(Ga a (pt c) x*Ga d (pt e) x)) (if n=k then kk a c d e*mo n.natAbs n.natAbs (a+d) else 0) := by
  refine ((((mom2 n.natAbs k.natAbs h c e).mul (starRingEnd ℂ (om n)*om k)).add ((mom2 0 (n.natAbs+k.natAbs) h c e).mul (om n*om k))).re.mul (1/2)).cg (fun x => ?_) ?_
  --> x : Space
  --> ⊢ … = 1 / 2 * ((starRingEnd ℂ) (om n) * om k * (mon n.natAbs k.natAbs (ze x) * ↑(Ga a (pt c) x * Ga d (pt e) x)) + om n * om k * (mon 0 (n.natAbs + k.natAbs) (ze x) * ↑(Ga a (pt c) x * Ga d (pt e) x))).re
  · simp only [Yn,mon,← map_pow,pow_add]; generalize ze x^n.natAbs=u; generalize ze x^k.natAbs=v; simp; /-> u v : ℂ  ⊢ (long) -/ ring
  --> ⊢ … = 1 / 2 * ((starRingEnd ℂ) (om n) * om k * ↑(kk a c d e * mo n.natAbs k.natAbs (a + d)) + om n * om k * ↑(kk a c d e * mo 0 (n.natAbs + k.natAbs) (a + d))).re
  · simp only [Complex.add_re,Complex.re_mul_ofReal]; unfold mo om
    split_ifs <;> first | omega | (norm_num <;> ring)
lemma Gsym (a x y) : Ga a x y = Ga a y x := by simp [Ga,norm_sub_rev]
lemma GGi {a : ℝ} (h : 0< a) (x y) : HI volume (fun s => Ga (2*a) x s*Ga (2*a) y s) (gv (2*(2*a))*Ga a y x) := by
  have k : 0<2*a+2*a := by linarith
  simp only [Gmul k]
  --> ⊢ HI volume (fun s => Ga (2 * a * (2 * a) / (2 * a + 2 * a)) y x * Ga (2 * a + 2 * a) ((2 * a / (2 * a + 2 * a)) • x + (2 * a / (2 * a + 2 * a)) • y) s) (gv (2 * (2 * a)) * Ga a y x)
  have := fun q => (moms 0 0 (.inl rfl) q k).re.mul (Ga a y x)
  --> this : ∀ (q : Space), HI volume (fun x_1 => Ga a y x * (mon 0 0 (ze x_1) * ↑(Ga (2 * a + 2 * a) q x_1)).re) (Ga a y x * (↑(gv (2 * a + 2 * a)) * (mon 0 0 (ze q) + if 0 * 0 = 1 then 1 / ↑(2 * a + 2 * a) else 0)).re)
  simp [mon] at this
  --> this : ∀ (q : Space), HI volume (fun x_1 => Ga a y x * Ga (2 * a + 2 * a) q x_1) (Ga a y x * gv (2 * a + 2 * a))
  rw [show 2*a*(2*a)/(2*a+2*a)=a by field_simp; ring,two_mul (2*a),mul_comm (gv _)]; /-> ⊢ HI volume (fun s => Ga a y x * …) (Ga a y x * gv (2 * a + 2 * a)) -/ exact this _
lemma gvp {b} (h : 0< b) : 0< gv b := by unfold gv; positivity
lemma rkhs {ι} (P : Finset ι) {a c : ℝ} (ha : 0< a) (hc : 0< c) (x : Fin 19 → Space) (w : Fin 19 → ℝ) (h f : ι → Space → ℝ) (S : ι → ι → ℝ) (A : ι → ℝ)
  (h1 : ∀ p ∈ P, ∀ x, HI volume (fun s => Ga (2*a) x s*h p s) (f p x)) (h2 : ∀ p ∈ P, ∀ q ∈ P, HI volume (fun s => h p s*h q s) (S p q)) :
  ∑ p ∈ P, (2*A p*∑ i, w i*f p (x i) - ∑ q ∈ P, A p*A q*(gv (2*(2*a))/c*S p q)) ≤ c*∑ i, ∑ j, w i*w j*Ga a (x j) (x i) := by
  have g := gvp (b:=2*(2*a)) (by positivity)
  --> g : 0 < gv (2 * (2 * a))
  have a1 : HI volume (fun s => (∑ i, w i*Ga (2*a) (x i) s)^2) (gv (2*(2*a))/c*(c*∑ i, ∑ j, w i*w j*Ga a (x j) (x i))) :=
    (HI.sum univ fun i _ => HI.sum univ fun j _ => (GGi ha (x i) (x j)).mul (w i*w j)).cg (fun s => by rw [sqs]; sr) (by sm; sc i h; sc j h; /-> h1 : ∀ p ∈ P, ∀ (x : Space), HI volume (fun s => Ga (2 * a) x s * h✝¹ p s) (f p x);  h2 : ∀ p ∈ P, ∀ q ∈ P, HI volume (fun s => h✝¹ p s * h✝¹ q s) (S p q);  i : Fin 19;  h✝ : i ∈ univ;  j : Fin 19;  h : j ∈ univ  ⊢ gv (2 * (2 * a)) / c * (c * (w i * w j * Ga a (x j) (x i))) = w i * w j * (gv (2 * (2 * a)) * Ga a (x j) (x i)) -/ field_simp)
  have l0 := div_pos g hc
  --> l0 : 0 < gv (2 * (2 * a)) / c
  generalize gv (2*(2*a))/c=l at *
  --> l : ℝ
  --> a1 : HI volume (fun s => (∑ i, w i * Ga (2 * a) (x i) s) ^ 2) (l * (c * ∑ i, ∑ j, w i * w j * Ga a (x j) (x i)))
  --> l0 : 0 < l  ⊢ ∑ p ∈ P, (2 * A p * ∑ i, w i * f p (x i) - ∑ q ∈ P, A p * A q * (l * S p q)) ≤ …
  have a2 := (HI.sum P fun p hp => HI.sum P fun q hq => (h2 p hp q hq).mul (l^2*A p*A q)).cg (g:=fun s => (∑ p ∈ P, l*A p*h p s)^2) (fun s => by rw [sqs]; sr) rfl
  --> a2 : HI volume (fun s => (∑ p ∈ P, l * A p * h p s) ^ 2) (∑ i ∈ P, ∑ i_1 ∈ P, l ^ 2 * A i * A i_1 * S i i_1)
  have a3 := (HI.sum P fun p hp => HI.sum univ fun i _ => (h1 p hp (x i)).mul (2*l*A p*w i)).cg (g:=fun s => 2*((∑ p ∈ P, l*A p*h p s)*∑ i, w i*Ga (2*a) (x i) s)) (fun s => by rw [sum_mul_sum]; sm; sr) rfl
  --> a3 : HI volume (fun s => 2 * ((∑ p ∈ P, l * A p * h p s) * ∑ i, w i * Ga (2 * a) (x i) s)) (∑ i ∈ P, ∑ i_1, 2 * l * A i * w i_1 * f i (x i_1))
  refine le_of_mul_le_mul_left (le_of_eq_of_le ?_ ((a3.sub a2).le a1 fun s => ?_)) l0
  --> ⊢ l * … = ∑ i ∈ P, ∑ i_1, 2 * l * A i * w i_1 * f i (x i_1) - ∑ i ∈ P, ∑ i_1 ∈ P, l ^ 2 * A i * A i_1 * S i i_1
  · simp only [mul_sub,mul_sum,sum_sub_distrib]; /-> ⊢ ∑ x_1 ∈ P, ∑ i, l * (2 * A x_1 * (w i * f x_1 (x i))) - ∑ x ∈ P, ∑ i ∈ P, l * (A x * A i * (l * S x i)) = … -/ congr 1 <;> sr
  --> s : Space
  --> ⊢ 2 * ((∑ p ∈ P, l * A p * h p s) * ∑ i, w i * Ga (2 * a) (x i) s) - (∑ p ∈ P, l * A p * h p s) ^ 2 ≤ (∑ i, w i * Ga (2 * a) (x i) s) ^ 2
  · linarith [sq_nonneg (∑ p ∈ P, l*A p*h p s-∑ i, w i*Ga (2*a) (x i) s)]
def ef (n : ℤ) (p : ℕ) (x : Space) := Yn n x*Ga (je n.natAbs (cl n.natAbs p)) (pt (ac n.natAbs p)) x
lemma kern (H : ∀ k< gn 0, 0< ga 0 k ∧ 0< gc 0 k) (J : ∀ m<6, ∀ p<NP m, jk m (cl m p)< gn 0 ∧ 0< jb m (cl m p)) (x : Fin 19 → Space) (w : ℕ → Fin 19 → ℝ) (A : ℤ → ℕ → ℝ) :
  ∑ n ∈ II, ∑ p ∈ range (NP n.natAbs), (2*A n p*∑ i, w (jk n.natAbs (cl n.natAbs p)) i*ef n p (x i) - ∑ q ∈ range (NP n.natAbs), A n p*A n q*GG n.natAbs p q) ≤ ∑ k ∈ range (gn 0), gc 0 k*∑ i, ∑ j, w k i*w k j*Ga (ga 0 k) (x j) (x i) := by
  let P := II.sigma fun n => range (NP n.natAbs)
  let κ (p : (_:ℤ)×ℕ) := jk p.1.natAbs (cl p.1.natAbs p.2)
  have J' (p) (h : p ∈ P) := J _ (II6 (mem_sigma.1 h).1) _ (mem_range.1 (mem_sigma.1 h).2)
  --> J' : ∀ p ∈ P, jk p.fst.natAbs (cl p.fst.natAbs p.snd) < gn 0 ∧ 0 < jb p.fst.natAbs (cl p.fst.natAbs p.snd)
  have := fun k (hk : k ∈ range (gn 0)) => rkhs (P.filter (κ ·=k)) (H k (mem_range.1 hk)).1 (H k (mem_range.1 hk)).2 x (w k)
    (fun p s => Yn p.1 s*Ga (jb p.1.natAbs (cl p.1.natAbs p.2)) (pt (ac p.1.natAbs p.2)) s/jn p.1.natAbs (cl p.1.natAbs p.2)) (fun p => ef p.1 p.2)
    (fun p q => if p.1=q.1 then GG p.1.natAbs p.2 q.2/(gv (2*(2*ga 0 k))/gc 0 k) else 0) (fun p => A p.1 p.2) (by
      --> k : ℕ;  hk : k ∈ range (gn 0)
      --> ⊢ ∀ p ∈ {x ∈ P | κ x = k}, ∀ (x : Space), HI volume (fun s => Ga (2 * ga 0 k) x s * (Yn p.fst s * Ga (jb p.fst.natAbs (cl p.fst.natAbs p.snd)) (pt (ac p.fst.natAbs p.snd)) s / jn p.fst.natAbs (cl p.fst.natAbs p.snd))) (ef p.fst p.snd x)
      intro p hp0 x; obtain ⟨hp,rfl⟩ := mem_filter.1 hp0
      --> p : (_ : ℤ) × ℕ;  x : Space;  hp : p ∈ P;  hk : κ p ∈ range (gn 0);  hp0 : p ∈ {x ∈ P | κ x = κ p}
      --> ⊢ HI volume (fun s => Ga (2 * ga 0 (κ p)) x s * …) (ef p.fst p.snd x)
      have b := (J' p hp).2; have a := (H _ (J' p hp).1).1
      --> b : 0 < jb p.fst.natAbs (cl p.fst.natAbs p.snd)
      --> a : 0 < ga 0 (jk p.fst.natAbs (cl p.fst.natAbs p.snd))
      have : 0< jn p.1.natAbs (cl p.1.natAbs p.2) := by unfold jn gv ja; /-> ⊢ 0 < (have x := π / (2 * ga 0 (jk p.fst.natAbs (cl p.fst.natAbs p.snd)) + jb p.fst.natAbs (cl p.fst.natAbs p.snd)); x * √x) * (2 * ga 0 (jk p.fst.natAbs (cl p.fst.natAbs p.snd)) / (2 * ga 0 (jk p.fst.natAbs (cl p.fst.natAbs p.snd)) + jb p.fst.natAbs (cl p.fst.natAbs p.snd))) ^ p.fst.natAbs -/ positivity
      refine ((Yconv p.1 (add_pos (mul_pos two_pos a) b) (ac p.1.natAbs p.2) x).mul (1/jn p.1.natAbs (cl p.1.natAbs p.2))).cg (fun s => by simp only [κ]; ring) ?_
      rw [one_div,eq_inv_mul_iff_mul_eq₀ this.ne']; unfold ef jn je ja; ring) (by
      --> k : ℕ;  hk : k ∈ range (gn 0)  ⊢ (long)
      intro p hp q hq; obtain ⟨hp,e⟩ := mem_filter.1 hp; obtain ⟨hq,f⟩ := mem_filter.1 hq
      --> p : (_ : ℤ) × ℕ;  hp✝ : p ∈ {x ∈ P | κ x = k};  q : (_ : ℤ) × ℕ;  hq✝ : q ∈ {x ∈ P | κ x = k}
      --> hp : p ∈ P;  e : κ p = k;  hq : q ∈ P;  f : κ q = k
      --> ⊢ HI volume (fun s => Yn p.fst s * Ga (jb p.fst.natAbs (cl p.fst.natAbs p.snd)) (pt (ac p.fst.natAbs p.snd)) s / jn p.fst.natAbs (cl p.fst.natAbs p.snd) * (Yn q.fst s * Ga (jb q.fst.natAbs (cl q.fst.natAbs q.snd)) (pt (ac q.fst.natAbs q.snd)) s / jn q.fst.natAbs (cl q.fst.natAbs q.snd))) (if p.fst = q.fst then GG p.fst.natAbs p.snd q.snd / (gv (2 * (2 * ga 0 k)) / gc 0 k) else 0)
      obtain ⟨a,c⟩ := H k (mem_range.1 hk)
      --> a : 0 < ga 0 k;  c : 0 < gc 0 k
      have g := gvp (b:=2*(2*ga 0 k)) (by positivity)
      --> g : 0 < gv (2 * (2 * ga 0 k))
      refine ((Yorth p.1 q.1 (add_pos (J' p hp).2 (J' q hq).2) (ac p.1.natAbs p.2) (ac q.1.natAbs q.2)).mul (1/jn p.1.natAbs (cl p.1.natAbs p.2)/jn q.1.natAbs (cl q.1.natAbs q.2))).cg (fun s => by ring) ?_
      --> ⊢ … = 1 / jn p.fst.natAbs (cl p.fst.natAbs p.snd) / jn q.fst.natAbs (cl q.fst.natAbs q.snd) * if p.fst = q.fst then kk (jb p.fst.natAbs (cl p.fst.natAbs p.snd)) (ac p.fst.natAbs p.snd) (jb q.fst.natAbs (cl q.fst.natAbs q.snd)) (ac q.fst.natAbs q.snd) * mo p.fst.natAbs p.fst.natAbs (jb p.fst.natAbs (cl p.fst.natAbs p.snd) + jb q.fst.natAbs (cl q.fst.natAbs q.snd)) else 0
      split_ifs with h
      --> h : p.fst = q.fst
      --> ⊢ GG p.fst.natAbs p.snd q.snd / (gv (2 * (2 * ga 0 k)) / gc 0 k) = 1 / jn p.fst.natAbs (cl p.fst.natAbs p.snd) / jn q.fst.natAbs (cl q.fst.natAbs q.snd) * (kk (jb p.fst.natAbs (cl p.fst.natAbs p.snd)) (ac p.fst.natAbs p.snd) (jb q.fst.natAbs (cl q.fst.natAbs q.snd)) (ac q.fst.natAbs q.snd) * mo p.fst.natAbs p.fst.natAbs (jb p.fst.natAbs (cl p.fst.natAbs p.snd) + jb q.fst.natAbs (cl q.fst.natAbs q.snd)))
      · simp only [κ,← h] at e f ⊢; simp only [GG,ja,e,f,if_true]; rw [mul_div_cancel_left₀ _ (div_pos g c).ne']; /-> e : jk p.fst.natAbs (cl p.fst.natAbs p.snd) = k;  f : jk p.fst.natAbs (cl p.fst.natAbs q.snd) = k  ⊢ (long) -/ ring
      --> h : ¬p.fst = q.fst
      --> ⊢ 0 = 1 / jn p.fst.natAbs (cl p.fst.natAbs p.snd) / jn q.fst.natAbs (cl q.fst.natAbs q.snd) * 0
      · simp)
  --> this : ∀ k ∈ range (gn 0), ∑ p ∈ P with κ p = k, (2 * A p.fst p.snd * ∑ i, w k i * ef p.fst p.snd (x i) - ∑ q ∈ P with κ q = k, A p.fst p.snd * A q.fst q.snd * (gv (2 * (2 * ga 0 k)) / gc 0 k * if p.fst = q.fst then GG p.fst.natAbs p.snd q.snd / (gv (2 * (2 * ga 0 k)) / gc 0 k) else 0)) ≤ gc 0 k * ∑ i, ∑ j, w k i * w k j * Ga (ga 0 k) (x j) (x i)
  refine le_of_eq_of_le ?_ (sum_le_sum this)
  --> ⊢ … = ∑ i ∈ range (gn 0), ∑ p ∈ P with κ p = i, (2 * A p.fst p.snd * ∑ i_1, w i i_1 * ef p.fst p.snd (x i_1) - ∑ q ∈ P with κ q = i, A p.fst p.snd * A q.fst q.snd * (gv (2 * (2 * ga 0 i)) / gc 0 i * if p.fst = q.fst then GG p.fst.natAbs p.snd q.snd / (gv (2 * (2 * ga 0 i)) / gc 0 i) else 0))
  rw [sum_sigma',← sum_fiberwise_of_maps_to (s:=P) (g:=κ) fun p hp => mem_range.2 (J' p hp).1]
  --> ⊢ ∑ j ∈ range (gn 0), ∑ i ∈ P with κ i = j, (2 * A i.fst i.snd * ∑ i_1, w (jk i.fst.natAbs (cl i.fst.natAbs i.snd)) i_1 * ef i.fst i.snd (x i_1) - ∑ q ∈ range (NP i.fst.natAbs), A i.fst i.snd * A i.fst q * GG i.fst.natAbs i.snd q) = …
  sc k hk; sc p hp; obtain ⟨hp,e⟩ := mem_filter.1 hp
  --> k : ℕ;  hk : k ∈ range (gn 0);  p : (_ : ℤ) × ℕ;  hp✝ : p ∈ {x ∈ P | κ x = k};  hp : p ∈ P
  --> e : κ p = k
  --> ⊢ 2 * A p.fst p.snd * ∑ i, w (jk p.fst.natAbs (cl p.fst.natAbs p.snd)) i * ef p.fst p.snd (x i) - ∑ q ∈ range (NP p.fst.natAbs), A p.fst p.snd * A p.fst q * GG p.fst.natAbs p.snd q = 2 * A p.fst p.snd * ∑ i, w k i * ef p.fst p.snd (x i) - ∑ q ∈ P with κ q = k, A p.fst p.snd * A q.fst q.snd * (gv (2 * (2 * ga 0 k)) / gc 0 k * if p.fst = q.fst then GG p.fst.natAbs p.snd q.snd / (gv (2 * (2 * ga 0 k)) / gc 0 k) else 0)
  obtain ⟨a,c⟩ := H k (mem_range.1 hk)
  --> a : 0 < ga 0 k;  c : 0 < gc 0 k
  have g := gvp (b:=2*(2*ga 0 k)) (by positivity)
  --> g : 0 < gv (2 * (2 * ga 0 k))
  simp only [κ] at e; rw [e,sum_filter,sum_sigma,sum_eq_single_of_mem p.1 (mem_sigma.1 hp).1 (fun n _ h => by simp [h.symm])]
  --> e : jk p.fst.natAbs (cl p.fst.natAbs p.snd) = k
  --> ⊢ … - ∑ q ∈ range (NP p.fst.natAbs), A p.fst p.snd * A p.fst q * GG p.fst.natAbs p.snd q = 2 * A p.fst p.snd * ∑ i, w k i * ef p.fst p.snd (x i) - ∑ s ∈ range (NP p.fst.natAbs), if κ ⟨p.fst, s⟩ = k then A p.fst p.snd * A ⟨p.fst, s⟩.fst ⟨p.fst, s⟩.snd * (gv (2 * (2 * ga 0 k)) / gc 0 k * if p.fst = ⟨p.fst, s⟩.fst then GG p.fst.natAbs p.snd ⟨p.fst, s⟩.snd / (gv (2 * (2 * ga 0 k)) / gc 0 k) else 0) else 0
  congr 1; sc q hq; simp only [if_true,mul_div_cancel₀ _ (div_pos g c).ne',κ]
  --> q : ℕ;  hq : q ∈ range (NP p.fst.natAbs)
  --> ⊢ … = if jk p.fst.natAbs (cl p.fst.natAbs q) = k then A p.fst p.snd * A p.fst q * GG p.fst.natAbs p.snd q else 0
  split_ifs with h
  --> h : jk p.fst.natAbs (cl p.fst.natAbs q) = k
  --> ⊢ A p.fst p.snd * A p.fst q * GG p.fst.natAbs p.snd q = A p.fst p.snd * A p.fst q * GG p.fst.natAbs p.snd q
  · rfl
  --> h : ¬jk p.fst.natAbs (cl p.fst.natAbs q) = k
  --> ⊢ A p.fst p.snd * A p.fst q * GG p.fst.natAbs p.snd q = 0
  · simp [GG,e,Ne.symm h]
end
noncomputable section
open MeasureTheory Finset Numerics Real
abbrev Cf := Fin 19 → Space
variable (μ : Measure Space) [IsFiniteMeasure μ]
abbrev PM : Measure Cf := Measure.pi fun _ => μ
def sl (A : Cf → ℝ) (i : Fin 19) (x : Cf) (y : Space) := A (Function.update x i y)
def ip (u φ : Space → ℝ) := ∫ y, u y*φ y ∂μ
def Pj (i : Fin 19) (u : Space → ℝ) (A : Cf → ℝ) (x : Cf) := ip μ u (sl A i x)
def Kj (i : Fin 19) (v u : Space → ℝ) (A : Cf → ℝ) (x : Cf) := v (x i)*Pj μ i u A x
variable {A B ψ : Cf → ℝ} {u v u' v' f : Space → ℝ} {i j : Fin 19}
lemma Pbm (i) (hu : BM u) (h : BM A) : BM (Pj μ i u A) := by
  obtain ⟨m,C,b⟩ : BM fun p : Cf × Space => u p.2*A (Function.update p.1 i p.2) := (hu.comp measurable_snd).mul (h.comp measurable_update')
  exact ⟨m.stronglyMeasurable.integral_prod_right'.measurable,_,fun x => norm_integral_le_of_norm_le_const (μ:=μ) (f:=fun y => u y*sl A i x y) (.of_forall fun y => b (x,y))⟩
lemma Kbm (i) (hv : BM v) (hu : BM u) (h : BM A) : BM (Kj μ i v u A) := (hv.ev i).mul (Pbm μ i hu h)
lemma slice (i) (h : BM A) : HI (PM μ) (fun x => ∫ y, sl A i x y ∂μ) (μ.real .univ*∫ x, A x ∂PM μ) := by
  have b : BM fun x => ∫ y, sl A i x y ∂μ := by have := Pbm μ i (.const 1) h; unfold Pj ip at this; /-> this : BM fun x => ∫ (y : Space), (fun x => 1) y * sl A i x y ∂μ -/ simpa using this
  refine ⟨(b.hi _).1,?_⟩
  --> ⊢ ∫ (x : Cf), (fun x => ∫ (y : Space), sl A i x y ∂μ) x ∂PM μ = μ.real Set.univ * ∫ (x : Cf), A x ∂PM μ
  have e := (measurePreserving_piFinSuccAbove (fun _ : Fin 19 => μ) i).symm
  --> e : MeasurePreserving (⇑(MeasurableEquiv.piFinSuccAbove (fun x => Space) i).symm) (μ.prod (Measure.pi fun j => μ)) (Measure.pi fun x => μ)
  have E {A : Cf → ℝ} (h : BM A) : ∫ x, A x ∂PM μ = ∫ z, ∫ y, A (i.insertNth y z) ∂μ ∂Measure.pi fun _ => μ := by
    rw [← e.integral_comp',integral_prod_symm _ ((h.comp e.measurable).hi _).1]; /-> ⊢ (∫ (y : Fin 18 → Space), ∫ (x : Space), A ((MeasurableEquiv.piFinSuccAbove (fun x => Space) i).symm (x, y)) ∂μ ∂Measure.pi fun j => μ) = … -/ rfl
  --> E : ∀ {A : Cf → ℝ}, BM A → ∫ (x : Cf), A x ∂PM μ = ∫ (z : Fin 18 → Space), ∫ (y : Space), A (i.insertNth y z) ∂μ ∂Measure.pi fun x => μ
  rw [E b,E h]; /-> ⊢ (∫ (z : Fin 18 → Space), ∫ (y : Space), ∫ (y_1 : Space), sl A i (i.insertNth y z) y_1 ∂μ ∂μ ∂Measure.pi fun x => μ) = μ.real Set.univ * ∫ (z : Fin 18 → Space), ∫ (y : Space), A (i.insertNth y z) ∂μ ∂Measure.pi fun x => μ -/ simp [sl,integral_const_mul]
lemma Kms (i) (hv : BM v) (hu : BM u) (h : BM A) (k : BM B) : HI (PM μ) (fun x => Pj μ i v A x*Pj μ i u B x) (μ.real .univ*∫ x, A x*Kj μ i v u B x ∂PM μ) := by
  refine (slice μ i (h.mul (Kbm μ i hv hu k))).cg (fun x => ?_) rfl
  --> x : Cf  ⊢ Pj μ i v A x * Pj μ i u B x = ∫ (y : Space), sl (fun x => A x * Kj μ i v u B x) i x y ∂μ
  simp only [sl,Kj,Pj,ip,Function.update_idem,Function.update_self]; rw [← integral_mul_const]; congr 1; ext y; /-> y : Space  ⊢ v y * A (Function.update x i y) * ∫ (y : Space), u y * B (Function.update x i y) ∂μ = A (Function.update x i y) * (v y * ∫ (y : Space), u y * B (Function.update x i y) ∂μ) -/ ring
lemma Pmul (n : i≠j) : Pj μ j u (fun x => f (x i)*A x) = fun x => f (x i)*Pj μ j u A x := by
  ext x; simp only [sl,Pj,ip,Function.update_of_ne n,← integral_const_mul]; congr 1; ext y; /-> x : Cf;  y : Space  ⊢ u y * (f (x i) * A (Function.update x j y)) = f (x i) * (u y * A (Function.update x j y)) -/ ring
lemma Pcomm (n : i≠j) (hv : BM v) (hu : BM u) (h : BM A) : Pj μ j v (Pj μ i u A) = Pj μ i u (Pj μ j v A) := by
  ext x; simp only [sl,Pj,ip,← integral_const_mul]; rw [integral_integral_swap]
  --> x : Cf
  --> ⊢ ∫ (y : Space), ∫ (x_1 : Space), v x_1 * (u y * A (Function.update (Function.update x j x_1) i y)) ∂μ ∂μ = ∫ (y : Space), ∫ (a : Space), u y * (v a * A (Function.update (Function.update x i y) j a)) ∂μ ∂μ
  · simp only [Function.update_comm n,mul_left_comm]
  --> x : Cf
  --> ⊢ Integrable (Function.uncurry fun y a => v y * (u a * A (Function.update (Function.update x j y) i a))) (μ.prod μ)
  · exact (((hv.comp measurable_fst).mul ((hu.comp measurable_snd).mul (h.comp (k:=fun p : Space × Space => Function.update (Function.update x j p.1) i p.2) (by fun_prop)))).hi _).1
lemma PK (n : i≠j) (hf : BM f) (hu : BM u) (h : BM A) : Pj μ j f (Kj μ i v u A) = Kj μ i v u (Pj μ j f A) := by
  unfold Kj; /-> ⊢ (Pj μ j f fun x => v (x i) * Pj μ i u A x) = fun x => v (x i) * Pj μ i u (Pj μ j f A) x -/ rw [Pmul μ n,Pcomm μ n hf hu h]
lemma Kcross (n : i≠j) (hv : BM v) (hu : BM u) (hv' : BM v') (hu' : BM u') (h : BM A) :
  μ.real .univ*(μ.real .univ*∫ x, Kj μ i v u A x*Kj μ j v' u' A x ∂PM μ) = ∫ x, Pj μ i v (Pj μ j u' A) x*Pj μ i u (Pj μ j v' A) x ∂PM μ := by
  rw [← (Kms μ j hv' hu' (Kbm μ i hv hu h) h).2,PK μ n hv' hu h,(Kms μ i hv hu (Pbm μ j hu' h) (Pbm μ j hv' h)).2]; /-> ⊢ μ.real Set.univ * ∫ (x : Cf), (fun x => Kj μ i v u (Pj μ j v' A) x * Pj μ j u' A x) x ∂PM μ = μ.real Set.univ * ∫ (x : Cf), Pj μ j u' A x * Kj μ i v u (Pj μ j v' A) x ∂PM μ -/ simp only [mul_comm]
lemma Kdiag (i) (hv : BM v) (hu : BM u) (hv' : BM v') (hu' : BM u') (h : BM A) :
  HI (PM μ) (fun x => ip μ v v'*Pj μ i u A x*Pj μ i u' A x) (μ.real .univ*∫ x, Kj μ i v u A x*Kj μ i v' u' A x ∂PM μ) := by
  refine (Kms μ i hv' hu' (Kbm μ i hv hu h) h).cg (fun x => ?_) rfl
  --> x : Cf  ⊢ ip μ v v' * Pj μ i u A x * Pj μ i u' A x = Pj μ i v' (Kj μ i v u A) x * Pj μ i u' A x
  congr 1; simp only [sl,Kj,Pj,ip,Function.update_idem,Function.update_self]; rw [← integral_mul_const]; congr 1; ext y; /-> y : Space  ⊢ v y * v' y * ∫ (y : Space), u y * A (Function.update x i y) ∂μ = v' y * (v y * ∫ (y : Space), u y * A (Function.update x i y) ∂μ) -/ ring
def Cj (v u : Space → ℝ) (A : Cf → ℝ) (x : Cf) := ∑ i, Kj μ i v u A x
lemma sums {A B : Fin 19 → Cf → ℝ} (h : ∀ i, BM (A i)) (k : ∀ i, BM (B i)) : HI (PM μ) (fun x => (∑ i, A i x)*∑ i, B i x) (∑ i, ∑ j, ∫ x, A i x*B j x ∂PM μ) := by
  simp only [sum_mul_sum]; /-> ⊢ HI (PM μ) (fun x => ∑ i, ∑ j, A i x * B j x) (∑ i, ∑ j, ∫ (x : Cf), A i x * B j x ∂PM μ) -/ exact HI.sum _ fun i _ => HI.sum _ fun j _ => ((h i).mul (k j)).hi _
def Rp (ψ F : Cf → ℝ) (q : (Space → ℝ) → ℝ) (d : ℝ) := HI (PM μ) (fun x => μ.real .univ*F x-∑ i, q (sl ψ i x)) d
def Ge (ψ F : Cf → ℝ) (q : (Space → ℝ) → ℝ) := ∃ d, 0≤ d ∧ Rp μ ψ F q d
section
variable {μ} {q r : (Space → ℝ) → ℝ}
lemma Rp.ge (h : Rp μ ψ A q 0) (c : ℝ) : Ge μ ψ (fun x => c*A x) fun φ => c*q φ := ⟨0,le_rfl,(HI.mul h c).cg (fun x => by rw [← mul_sum]; ring) (by simp)⟩
lemma Ge.mul (h : Ge μ ψ A q) (c : ℝ) (k : 0≤ c) : Ge μ ψ (fun x => c*A x) fun φ => c*q φ := by
  obtain ⟨d,a,h⟩ := h; /-> d : ℝ;  a : 0 ≤ d;  h : Rp μ ψ A q d -/ exact ⟨_,mul_nonneg k a,(HI.mul h c).cg (fun x => by rw [← mul_sum]; ring) rfl⟩
lemma Ge.add : Ge μ ψ A q → Ge μ ψ B r → Ge μ ψ (fun x => A x+B x) fun φ => q φ+r φ := fun ⟨_,a,h⟩ ⟨_,b,k⟩ => ⟨_,add_nonneg a b,(HI.add h k).cg (fun x => by rw [sum_add_distrib]; ring) rfl⟩
lemma Ge.sum {ι : Type} (s : Finset ι) {A : ι → Cf → ℝ} {q : ι → _} (h : ∀ i ∈ s, Ge μ ψ (A i) (q i)) : Ge μ ψ (fun x => ∑ i ∈ s, A i x) fun φ => ∑ i ∈ s, q i φ := by
  choose! d a h using h; /-> d : ι → ℝ;  a : ∀ i ∈ s, 0 ≤ d i;  h : ∀ i ∈ s, Rp μ ψ (A i) (q i) (d i) -/ exact ⟨_,sum_nonneg a,(HI.sum s h).cg (fun x => by rw [sum_sub_distrib,mul_sum,sum_comm]) rfl⟩
end
lemma Rloc {A : Fin 19 → Cf → ℝ} {q} (h : ∀ i, BM (A i)) (e : ∀ i x, q (sl ψ i x) = ∫ y, sl (A i) i x y ∂μ) : Rp μ ψ (fun x => ∑ i, A i x) q 0 :=
  (HI.sum univ fun i _ => (((h i).hi (PM μ)).mul (μ.real .univ)).sub (slice μ i (h i))).cg (fun x => by simp only [e]; sm) (by simp)
variable (V : 0<μ.real .univ) (h : BM ψ)
include V h
lemma Rcc (hv : BM v) (hu : BM u) (hv' : BM v') (hu' : BM u') : Rp μ ψ (fun x => Cj μ v u ψ x*Cj μ v' u' ψ x-Cj μ u v ψ x*Cj μ u' v' ψ x) (fun φ => ip μ v v'*ip μ u φ*ip μ u' φ-ip μ u u'*ip μ v φ*ip μ v' φ) 0 := by
  refine ((((sums μ (Kbm μ · hv hu h) (Kbm μ · hv' hu' h)).sub (sums μ (Kbm μ · hu hv h) (Kbm μ · hu' hv' h))).mul (μ.real .univ)).sub (HI.sum univ fun i _ => (Kdiag μ i hv hu hv' hu' h).sub (Kdiag μ i hu hv hu' hv' h))).cg (fun x => rfl) ?_
  --> ⊢ 0 = μ.real Set.univ * (∑ i, ∑ j, ∫ (x : Cf), Kj μ i v u ψ x * Kj μ j v' u' ψ x ∂PM μ - ∑ i, ∑ j, ∫ (x : Cf), Kj μ i u v ψ x * Kj μ j u' v' ψ x ∂PM μ) - ∑ i, (μ.real Set.univ * ∫ (x : Cf), Kj μ i v u ψ x * Kj μ i v' u' ψ x ∂PM μ - μ.real Set.univ * ∫ (x : Cf), Kj μ i u v ψ x * Kj μ i u' v' ψ x ∂PM μ)
  symm; sm; refine sum_eq_zero fun i _ => ?_
  --> i : Fin 19;  x✝ : i ∈ univ
  --> ⊢ ∑ i_1, μ.real Set.univ * (∫ (x : Cf), Kj μ i v u ψ x * Kj μ i_1 v' u' ψ x ∂PM μ - ∫ (x : Cf), Kj μ i u v ψ x * Kj μ i_1 u' v' ψ x ∂PM μ) - … = 0
  rw [Fintype.sum_eq_single i]; /-> ⊢ μ.real Set.univ * (… - …) - (μ.real Set.univ * ∫ (x : Cf), Kj μ i v u ψ x * Kj μ i v' u' ψ x ∂PM μ - μ.real Set.univ * ∫ (x : Cf), Kj μ i u v ψ x * Kj μ i u' v' ψ x ∂PM μ) = 0 -/ ring
  --> ⊢ ∀ (x : Fin 19), x ≠ i → μ.real Set.univ * (∫ (x_1 : Cf), Kj μ i v u ψ x_1 * Kj μ x v' u' ψ x_1 ∂PM μ - ∫ (x_1 : Cf), Kj μ i u v ψ x_1 * Kj μ x u' v' ψ x_1 ∂PM μ) = 0
  intro j n; apply mul_left_cancel₀ V.ne'
  --> j : Fin 19;  n : j ≠ i
  --> ⊢ μ.real Set.univ * (μ.real Set.univ * (∫ (x : Cf), Kj μ i v u ψ x * Kj μ j v' u' ψ x ∂PM μ - ∫ (x : Cf), Kj μ i u v ψ x * Kj μ j u' v' ψ x ∂PM μ)) = μ.real Set.univ * 0
  rw [mul_sub,mul_sub,Kcross μ n.symm hv hu hv' hu' h,Kcross μ n.symm hu hv hu' hv' h]; /-> ⊢ ∫ (x : Cf), Pj μ i v (Pj μ j u' ψ) x * Pj μ i u (Pj μ j v' ψ) x ∂PM μ - ∫ (x : Cf), Pj μ i u (Pj μ j v' ψ) x * Pj μ i v (Pj μ j u' ψ) x ∂PM μ = μ.real Set.univ * 0 -/ simp [mul_comm]
lemma Kadj (i) (hv : BM v) (hu : BM u) (k : BM A) : ∫ x, A x*Kj μ i v u ψ x ∂PM μ = ∫ x, ψ x*Kj μ i u v A x ∂PM μ := by
  apply mul_left_cancel₀ V.ne'; rw [← (Kms μ i hv hu k h).2,← (Kms μ i hu hv h k).2]; /-> ⊢ ∫ (x : Cf), (fun x => Pj μ i v A x * Pj μ i u ψ x) x ∂PM μ = ∫ (x : Cf), (fun x => Pj μ i u ψ x * Pj μ i v A x) x ∂PM μ -/ simp only [mul_comm]
lemma Rqc (hv : BM v) (hu : BM u) (hf : BM f) : Rp μ ψ (fun x => (∑ i, f (x i)*ψ x)*(Cj μ v u ψ x-Cj μ u v ψ x)) (fun φ => ip μ v (fun y => f y*φ y)*ip μ u φ-ip μ u (fun y => f y*φ y)*ip μ v φ) 0 := by
  have k (i : Fin 19) := (hf.ev i).mul h
  --> k : ∀ (i : Fin 19), BM fun x => f (x i) * ψ x
  refine ((((sums μ k (Kbm μ · hv hu h)).sub (sums μ k (Kbm μ · hu hv h))).mul (μ.real .univ)).sub (HI.sum univ fun i _ => (Kms μ i hv hu (k i) h).sub (Kms μ i hu hv (k i) h))).cg (fun x => by simp only [mul_sub,Cj,Pj,ip,sl,Function.update_self]) ?_
  --> ⊢ 0 = μ.real Set.univ * (∑ i, ∑ j, ∫ (x : Cf), f (x i) * ψ x * Kj μ j v u ψ x ∂PM μ - ∑ i, ∑ j, ∫ (x : Cf), f (x i) * ψ x * Kj μ j u v ψ x ∂PM μ) - ∑ i, (μ.real Set.univ * ∫ (x : Cf), f (x i) * ψ x * Kj μ i v u ψ x ∂PM μ - μ.real Set.univ * ∫ (x : Cf), f (x i) * ψ x * Kj μ i u v ψ x ∂PM μ)
  symm; sm; refine sum_eq_zero fun i _ => ?_
  --> i : Fin 19;  x✝ : i ∈ univ
  --> ⊢ ∑ i_1, μ.real Set.univ * (∫ (x : Cf), f (x i) * ψ x * Kj μ i_1 v u ψ x ∂PM μ - ∫ (x : Cf), f (x i) * ψ x * Kj μ i_1 u v ψ x ∂PM μ) - … = 0
  rw [Fintype.sum_eq_single i]; /-> ⊢ μ.real Set.univ * (… - …) - (μ.real Set.univ * ∫ (x : Cf), f (x i) * ψ x * Kj μ i v u ψ x ∂PM μ - μ.real Set.univ * ∫ (x : Cf), f (x i) * ψ x * Kj μ i u v ψ x ∂PM μ) = 0 -/ ring
  --> ⊢ ∀ (x : Fin 19), x ≠ i → μ.real Set.univ * (∫ (x_1 : Cf), f (x_1 i) * ψ x_1 * Kj μ x v u ψ x_1 ∂PM μ - ∫ (x_1 : Cf), f (x_1 i) * ψ x_1 * Kj μ x u v ψ x_1 ∂PM μ) = 0
  intro j n; rw [Kadj μ V h j hv hu (k i)]; refine mul_eq_zero_of_right _ (sub_eq_zero.2 ?_)
  --> j : Fin 19;  n : j ≠ i
  --> ⊢ ∫ (x : Cf), ψ x * Kj μ j u v (fun x => f (x i) * ψ x) x ∂PM μ = ∫ (x : Cf), f (x i) * ψ x * Kj μ j u v ψ x ∂PM μ
  simp only [Kj,Pmul μ n.symm]; congr 1; ext x; /-> x : Cf  ⊢ ψ x * (u (x j) * (f (x i) * Pj μ j v ψ x)) = f (x i) * ψ x * (u (x j) * Pj μ j v ψ x) -/ ring
lemma Rpc (hv : BM v) (hu : BM u) : Rp μ ψ (fun x => ψ x*(Cj μ v u ψ x-Cj μ u v ψ x)) (fun φ => 0) 0 :=
  ((HI.sum univ fun i _ => ((h.mul (Kbm μ i hv hu h)).hi (PM μ)).sub ((h.mul (Kbm μ i hu hv h)).hi _)).mul (μ.real .univ)).cg (fun x => by simp [Cj,mul_sub,mul_sum]) (by simp [Kadj μ V h _ hv hu h])
lemma pauli (P : Pauli 10 ψ) (hv : BM v) (hu : BM u) : Ge μ ψ (fun x => -Cj μ v u ψ x^2) (fun φ => -2*(ip μ v v*ip μ u φ*ip μ u φ)) := by
  have k := (Kbm μ · hv hu h)
  --> k : ∀ (x : Fin 19), BM (Kj μ x v u ψ)
  let s (i : Fin 19) : ℝ := if i.val<10 then 1 else -1
  have N (i j : Fin 19) (n : i≠j) (e : i.val<10 ↔ j.val<10) : ∫ x, Kj μ i v u ψ x*Kj μ j v u ψ x ∂PM μ ≤ 0 := by
    refine nonpos_of_mul_nonpos_right (nonpos_of_mul_nonpos_right ?_ V) V
    --> ⊢ μ.real Set.univ * (μ.real Set.univ * ∫ (x : Cf), Kj μ i v u ψ x * Kj μ j v u ψ x ∂PM μ) ≤ 0
    rw [Kcross μ n hv hu hv hu h,← Pcomm μ n hv hu h]
    --> ⊢ ∫ (x : Cf), Pj μ i v (Pj μ j u ψ) x * Pj μ j v (Pj μ i u ψ) x ∂PM μ ≤ 0
    refine integral_nonpos fun x => ?_
    --> x : Cf  ⊢ Pj μ i v (Pj μ j u ψ) x * Pj μ j v (Pj μ i u ψ) x ≤ 0 x
    have E (a b) : ψ (Function.update (Function.update x j a) i b) = -ψ (Function.update (Function.update x i a) j b) := by
      rw [← P i j n e]; congr 1; funext l; simp only [Function.comp,Function.update_apply,Equiv.swap_apply_def]; /-> l : Fin 19  ⊢ (if l = i then b else if l = j then a else x l) = if (if l = i then j else if l = j then i else l) = j then b else if (if l = i then j else if l = j then i else l) = i then a else x (if l = i then j else if l = j then i else l) -/ grind
    simp only [Pj,ip,sl,E,mul_neg,integral_neg]; /-> ⊢ -((∫ (y : Space), v y * ∫ (y_1 : Space), u y_1 * ψ (Function.update (Function.update x i y) j y_1) ∂μ ∂μ) * ∫ (a : Space), v a * ∫ (a_1 : Space), u a_1 * ψ (Function.update (Function.update x i a) j a_1) ∂μ ∂μ) ≤ 0 x -/ exact neg_nonpos.2 (mul_self_nonneg _)
  have a := (HI.sum univ fun i _ => HI.sum univ fun j _ => (((k i).mul (k j)).hi (PM μ)).mul (s i*s j)).pos fun x => (sq_nonneg (∑ i, s i*Kj μ i v u ψ x)).trans_eq (by rw [sqs]; /-> x : Cf  ⊢ ∑ i, ∑ j, s i * Kj μ i v u ψ x * (s j * Kj μ j v u ψ x) = ∑ i, ∑ i_1, s i * s i_1 * (Kj μ i v u ψ x * Kj μ i_1 v u ψ x) -/ sr)
  --> a : 0 ≤ ∑ i, ∑ i_1, s i * s i_1 * ∫ (x : Cf), Kj μ i v u ψ x * Kj μ i_1 v u ψ x ∂PM μ
  have b : ∑ i, ∑ j, (1+s i*s j)*∫ x, Kj μ i v u ψ x*Kj μ j v u ψ x ∂PM μ ≤ ∑ i, ∑ j, if i=j then 2*∫ x, Kj μ i v u ψ x*Kj μ j v u ψ x ∂PM μ else 0 := by
    refine sum_le_sum fun i _ => sum_le_sum fun j _ => ?_
    --> i : Fin 19;  x✝¹ : i ∈ univ;  j : Fin 19;  x✝ : j ∈ univ
    --> ⊢ (1 + s i * s j) * ∫ (x : Cf), Kj μ i v u ψ x * Kj μ j v u ψ x ∂PM μ ≤ if i = j then 2 * ∫ (x : Cf), Kj μ i v u ψ x * Kj μ j v u ψ x ∂PM μ else 0
    simp only [s]; /-> ⊢ (1 + (if ↑i < 10 then 1 else -1) * if ↑j < 10 then 1 else -1) * … ≤ … -/ split_ifs <;> first | omega | linarith | linarith [N i j (by omega) (by omega)]
  simp only [add_mul,one_mul,sum_add_distrib,sum_ite_eq,mem_univ,if_true,← mul_sum] at b
  --> b : ∑ x, ∑ x_1, ∫ (x_2 : Cf), Kj μ x v u ψ x_2 * Kj μ x_1 v u ψ x_2 ∂PM μ + ∑ x, ∑ x_1, s x * s x_1 * ∫ (x_2 : Cf), Kj μ x v u ψ x_2 * Kj μ x_1 v u ψ x_2 ∂PM μ ≤ 2 * ∑ i, ∫ (x : Cf), Kj μ i v u ψ x * Kj μ i v u ψ x ∂PM μ
  refine ⟨_,?_,(((HI.sum univ fun i _ => Kdiag μ i hv hu hv hu h).mul 2).sub ((sums μ k k).mul (μ.real .univ))).cg (fun x => by simp only [← mul_sum,Cj,Pj]; ring) rfl⟩
  --> ⊢ 0 ≤ 2 * ∑ i, μ.real Set.univ * ∫ (x : Cf), Kj μ i v u ψ x * Kj μ i v u ψ x ∂PM μ - μ.real Set.univ * ∑ i, ∑ j, ∫ (x : Cf), Kj μ i v u ψ x * Kj μ j v u ψ x ∂PM μ
  rw [← mul_sum]; /-> ⊢ 0 ≤ 2 * (μ.real Set.univ * ∑ i, …) - … -/ nlinarith
lemma occ (P : Pauli 10 ψ) (hu : BM u) : Ge μ ψ (fun x => 2*ip μ u u*ψ x^2) (fun φ => ip μ u φ^2) := by
  obtain ⟨d,d0,a⟩ := pauli μ V h P hu hu
  --> d : ℝ;  d0 : 0 ≤ d
  --> a : Rp μ ψ (fun x => -Cj μ u u ψ x ^ 2) (fun φ => -2 * (ip μ u u * ip μ u φ * ip μ u φ)) d
  have b := HI.sum univ fun i _ => Kms μ i hu hu h h
  --> b : HI (PM μ) (fun x => ∑ i, Pj μ i u ψ x * Pj μ i u ψ x) (∑ i, μ.real Set.univ * ∫ (x : Cf), ψ x * Kj μ i u u ψ x ∂PM μ)
  have c := HI.sum univ fun i _ => (h.mul (Kbm μ i hu hu h)).hi (PM μ)
  --> c : HI (PM μ) (fun x => ∑ i, ψ x * Kj μ i u u ψ x) (∑ i, ∫ (x : Cf), ψ x * Kj μ i u u ψ x ∂PM μ)
  have e := h.sq.hi (PM μ)
  --> e : HI (PM μ) (fun x => ψ x ^ 2) (∫ (x : Cf), ψ x ^ 2 ∂PM μ)
  simp only [← mul_sum] at b c
  --> b : HI (PM μ) … (μ.real Set.univ * ∑ i, …)
  --> c : HI (PM μ) (fun x => ψ x * ∑ i, Kj μ i u u ψ x) (∑ i, ∫ (x : Cf), ψ x * Kj μ i u u ψ x ∂PM μ)
  generalize (∑ i, ∫ x, ψ x*Kj μ i u u ψ x ∂PM μ) = n at b c
  --> n : ℝ;  b : HI (PM μ) (fun x => ∑ i, Pj μ i u ψ x * Pj μ i u ψ x) (μ.real Set.univ * n)
  --> c : HI (PM μ) (fun x => ψ x * ∑ i, Kj μ i u u ψ x) n
  have G : 0 ≤ ip μ u u := integral_nonneg fun _ => mul_self_nonneg _
  have N := e.pos fun _ => sq_nonneg _
  --> N : 0 ≤ ∫ (x : Cf), ψ x ^ 2 ∂PM μ
  have Q (t : ℝ) := ((((e.mul (t^2)).sub (c.mul (2*t))).mul (μ.real .univ)).add ((b.mul (2*ip μ u u)).sub a)).pos fun x => (mul_nonneg V.le (sq_nonneg (t*ψ x-Cj μ u u ψ x))).trans_eq (by simp only [mul_assoc,← mul_sum,Cj,Pj]; /-> t : ℝ;  x : Cf  ⊢ μ.real Set.univ * (t * ψ x - ∑ i, Kj μ i u u ψ x) ^ 2 = μ.real Set.univ * (t ^ 2 * ψ x ^ 2 - 2 * (t * (ψ x * ∑ i, Kj μ i u u ψ x))) + (2 * (ip μ u u * ∑ i, ip μ u (sl ψ i x) * ip μ u (sl ψ i x)) - (μ.real Set.univ * -(∑ i, Kj μ i u u ψ x) ^ 2 - -2 * (ip μ u u * ∑ i, ip μ u (sl ψ i x) * ip μ u (sl ψ i x)))) -/ ring)
  --> Q : ∀ (t : ℝ), 0 ≤ μ.real Set.univ * (t ^ 2 * ∫ (x : Cf), ψ x ^ 2 ∂PM μ - 2 * t * n) + (2 * ip μ u u * (μ.real Set.univ * n) - d)
  refine ⟨_,?_,(((e.mul (2*ip μ u u)).mul (μ.real .univ)).sub b).cg (fun x => by simp only [Pj,sq]) rfl⟩
  --> ⊢ 0 ≤ μ.real Set.univ * (2 * ip μ u u * ∫ (x : Cf), ψ x ^ 2 ∂PM μ) - μ.real Set.univ * n
  generalize (∫ x, ψ x^2 ∂PM μ) = M at *
  --> M : ℝ;  e : HI (PM μ) (fun x => ψ x ^ 2) M;  N : 0 ≤ M
  --> Q : ∀ (t : ℝ), 0 ≤ μ.real Set.univ * (t ^ 2 * M - 2 * t * n) + (2 * ip μ u u * (μ.real Set.univ * n) - d)
  --> ⊢ 0 ≤ μ.real Set.univ * (2 * ip μ u u * M) - μ.real Set.univ * n
  have D := discrim_le_zero (a:=M) (b:= -2*n) (c:=2*ip μ u u*n) fun t => nonneg_of_mul_nonneg_right (by linarith [Q t]) V
  --> D : discrim M (-2 * n) (2 * ip μ u u * n) ≤ 0
  rw [← mul_sub]; refine mul_nonneg V.le ?_
  --> ⊢ 0 ≤ 2 * ip μ u u * M - n
  unfold discrim at D; by_contra! z
  --> D : (-2 * n) ^ 2 - 4 * M * (2 * ip μ u u * n) ≤ 0;  z : 2 * ip μ u u * M - n < 0  ⊢ False
  have : 0< n := by nlinarith
  nlinarith
def qR (s : Finset ℕ) (R : ℕ → ℕ → ℝ) (f v u : ℕ → Space → ℝ) (φ : Space → ℝ) : ℝ :=
  ∑ k ∈ s, (-1*(ip μ (v k) (fun y => f k y*φ y)*ip μ (u k) φ-ip μ (u k) (fun y => f k y*φ y)*ip μ (v k) φ)+2*(-2*(ip μ (v k) (v k)*ip μ (u k) φ*ip μ (u k) φ))+∑ l ∈ s, ((if k=l then 1 else 0)-R k l)*(ip μ (v k) (v l)*ip μ (u k) φ*ip μ (u l) φ-ip μ (u k) (u l)*ip μ (v k) φ*ip μ (v l) φ))
lemma rpa (P : Pauli 10 ψ) (s : Finset ℕ) (R : ℕ → ℕ → ℝ) (hR : ∀ k l, R k l=R l k) (f v u : ℕ → Space → ℝ) (hf : ∀ k, BM (f k)) (hv : ∀ k, BM (v k)) (hu : ∀ k, BM (u k)) (z : ℕ → ℝ) :
  ∃ F, Ge μ ψ F (qR μ s R f v u) ∧ ∀ x, ∃ t : ℕ → ℝ, 2*F x ≤ ∑ k ∈ s, (2*(z k-∑ i, f k (x i))*ψ x*t k-t k^2+(∑ l ∈ s, t l*R k l)^2) := by
  have := Ge.sum s fun k _ => ((((Rpc μ V h (hv k) (hu k)).ge (z k)).add ((Rqc μ V h (hv k) (hu k) (hf k)).ge (-1))).add ((pauli μ V h P (hv k) (hu k)).mul 2 (by norm_num))).add (Ge.sum s fun l _ => (Rcc μ V h (hv k) (hu k) (hv l) (hu l)).ge ((if k=l then 1 else 0)-R k l))
  simp only [mul_zero,zero_add] at this
  refine ⟨_,this,fun x => ?_⟩
  --> x : Cf
  --> ⊢ ∃ t, 2 * ∑ i ∈ s, (z i * (ψ x * (Cj μ (v i) (u i) ψ x - Cj μ (u i) (v i) ψ x)) + -1 * ((∑ i_1, f i (x i_1) * ψ x) * (Cj μ (v i) (u i) ψ x - Cj μ (u i) (v i) ψ x)) + 2 * -Cj μ (v i) (u i) ψ x ^ 2 + ∑ i_1 ∈ s, ((if i = i_1 then 1 else 0) - R i i_1) * (Cj μ (v i) (u i) ψ x * Cj μ (v i_1) (u i_1) ψ x - Cj μ (u i) (v i) ψ x * Cj μ (u i_1) (v i_1) ψ x)) ≤ …
  obtain ⟨c,hc⟩ : ∃ c : ℕ → ℝ, ∀ k, Cj μ (v k) (u k) ψ x = c k := ⟨_,fun _ => rfl⟩
  obtain ⟨e,he⟩ : ∃ c : ℕ → ℝ, ∀ k, Cj μ (u k) (v k) ψ x = c k := ⟨_,fun _ => rfl⟩
  use fun k => c k-e k
  --> ⊢ … ≤ ∑ k ∈ s, (2 * (z k - ∑ i, f k (x i)) * ψ x * (fun k => c k - e k) k - (fun k => c k - e k) k ^ 2 + (∑ l ∈ s, (fun k => c k - e k) l * R k l) ^ 2)
  have Z : ∑ k ∈ s, ∑ l ∈ s, R k l*(c k*e l-e k*c l)=0 := by
    simp only [mul_sub,sum_sub_distrib]; rw [sub_eq_zero,sum_comm]; sc k h; sc l h; rw [hR]; /-> k : ℕ;  h✝ : k ∈ s;  l : ℕ;  h : l ∈ s  ⊢ R k l * (c l * e k) = R k l * (e k * c l) -/ ring
  rw [← add_zero (∑ k ∈ s, _)]; nth_rw 2 [← Z]; rw [← sum_add_distrib,mul_sum]
  --> ⊢ ∑ i ∈ s, 2 * (… + … + ∑ l ∈ s, R i l * (c i * e l - e i * c l)) ≤ …
  refine sum_le_sum fun k hk => ?_
  --> k : ℕ;  hk : k ∈ s
  --> ⊢ 2 * (z k * (ψ x * (Cj μ (v k) (u k) ψ x - Cj μ (u k) (v k) ψ x)) + -1 * ((∑ i, f k (x i) * ψ x) * (Cj μ (v k) (u k) ψ x - Cj μ (u k) (v k) ψ x)) + 2 * -Cj μ (v k) (u k) ψ x ^ 2 + ∑ i ∈ s, ((if k = i then 1 else 0) - R k i) * (Cj μ (v k) (u k) ψ x * Cj μ (v i) (u i) ψ x - Cj μ (u k) (v k) ψ x * Cj μ (u i) (v i) ψ x) + ∑ l ∈ s, R k l * (c k * e l - e k * c l)) ≤ … + …
  have E : (c k+e k)*∑ l ∈ s, (c l-e l)*R k l = ∑ l ∈ s, R k l*(c k*c l-e k*e l)-∑ l ∈ s, R k l*(c k*e l-e k*c l) := by sm; /-> ⊢ ∑ i ∈ s, (c k + e k) * ((c i - e i) * R k i) = ∑ x ∈ s, (R k x * (c k * c x - e k * e x) - R k x * (c k * e x - e k * c x)) -/ sr
  simp only [hc,he,sub_mul (ite _ _ _),sum_sub_distrib,ite_mul,zero_mul,sum_ite_eq,hk,if_true,← sum_mul]
  --> ⊢ 2 * (z k * (ψ x * (c k - e k)) + -1 * ((∑ i, f k (x i)) * ψ x * (c k - e k)) + 2 * -c k ^ 2 + (1 * (c k * c k - e k * e k) - ∑ x ∈ s, R k x * (c k * c x - e k * e x)) + …) ≤ 2 * (z k - ∑ i, f k (x i)) * ψ x * (c k - e k) - (c k - e k) ^ 2 + (∑ x ∈ s, (c x - e x) * R k x) ^ 2
  linarith [sq_nonneg (c k+e k+∑ l ∈ s, (c l-e l)*R k l)]
end
noncomputable section
open MeasureTheory Finset Numerics Real
lemma locate (f : ℕ → ℝ) {r : ℝ} (n) (h : f 0< r) (k : r≤ f n) : ∃ i< n, f i< r ∧ r≤ f (i+1) := by
  induction n with
  | zero => linarith
  | succ n H =>
    rcases le_or_gt r (f n) with a|a
    · obtain ⟨i,a,b⟩ := H a; exact ⟨i,by omega,b⟩
    · exact ⟨n,by omega,a,k⟩
lemma gtan (F : Facts) {s} (h : s<3) (p q) : gs s p-gd s p*(q-p) ≤ gs s q := by
  unfold gs gd; sm; refine sum_le_sum fun j hj => ?_
  --> j : ℕ;  hj : j ∈ range (gn s)
  --> ⊢ gc s j * rexp (-ga s j * p) - gc s j * ga s j * rexp (-ga s j * p) * (q - p) ≤ gc s j * rexp (-ga s j * q)
  have a := (F.1 s h j (mR hj)).1
  --> a : 0 < gc s j
  rw [show -ga s j*q = -ga s j*p+ -ga s j*(q-p) by ring,exp_add]
  --> ⊢ … ≤ gc s j * (rexp (-ga s j * p) * rexp (-ga s j * (q - p)))
  linear_combination gc s j*exp (-ga s j*p)*add_one_le_exp (-ga s j*(q-p))
lemma gmon (F : Facts) {s} (h : s<3) {p q} (l : p≤ q) : gs s q ≤ gs s p :=
  sum_le_sum fun j hj => have a := F.1 s h j (mR hj); mul_le_mul_of_nonneg_left (exp_le_exp.2 (by nlinarith [a.2])) a.1.le
lemma gpos (F : Facts) {s} (h : s<3) (q) : 0≤ gs s q := sum_nonneg fun j hj => by have := (F.1 s h j (mR hj)).1; /-> this : 0 < gc s j  ⊢ 0 ≤ gc s j * rexp (-ga s j * q) -/ ps
lemma minor (F : Facts) {s} (h : s<2) {r : ℝ} (hr : 0< r) : gs s (r^2) ≤ 1/r := by
  obtain ⟨A,B,C,D⟩ := F.2.2.1 s h
  --> A : gr 0 * gs s 0 ≤ 1;  B : ∀ j < gn s, 1 ≤ 2 * ga s j * gr NG ^ 2
  --> C : ∀ i < NG + 1, gr i * gs s (gr i ^ 2) ≤ 1
  --> D : ∀ i < NG, 2 * gr i ^ 3 * gs s (gr (i + 1) ^ 2) ≤ 3 * gr i ^ 2 - gr (i + 1) ^ 2
  have P := F.2.1.2.1; have h3 : s<3 := by omega
  --> P : ∀ i < NG + 1, 0 < gr i
  rw [le_div_iff₀' hr]
  --> ⊢ r * gs s (r ^ 2) ≤ 1
  rcases le_or_gt r (gr 0) with a|a
  --> a : r ≤ gr 0
  · exact (mul_le_mul a (gmon F h3 (sq_nonneg r)) (gpos F h3 _) (by linarith)).trans A
  --> a : gr 0 < r
  rcases le_or_gt r (gr NG) with b|b
  --> b : r ≤ gr NG
  · obtain ⟨i,hi,a,b⟩ := locate gr NG a b
    --> i : ℕ;  hi : i < NG;  a : gr i < r;  b : r ≤ gr (i + 1)
    have p := P i (by omega); have c := C i (by omega); have d := D i hi
    --> p : 0 < gr i;  c : gr i * gs s (gr i ^ 2) ≤ 1
    --> d : 2 * gr i ^ 3 * gs s (gr (i + 1) ^ 2) ≤ 3 * gr i ^ 2 - gr (i + 1) ^ 2
    generalize gr i=u at *; generalize gr (i+1)=v at *
    --> u : ℝ;  a : u < r;  p : 0 < u;  c : u * gs s (u ^ 2) ≤ 1;  v : ℝ;  b : r ≤ v
    --> d : 2 * u ^ 3 * gs s (v ^ 2) ≤ 3 * u ^ 2 - v ^ 2
    have t1 := gtan F h3 (r^2) (u^2); have t2 := gtan F h3 (r^2) (v^2)
    --> t1 : gs s (r ^ 2) - gd s (r ^ 2) * (u ^ 2 - r ^ 2) ≤ gs s (u ^ 2)
    --> t2 : gs s (r ^ 2) - gd s (r ^ 2) * (v ^ 2 - r ^ 2) ≤ gs s (v ^ 2)
    have : 2*u^3*gs s (r^2) ≤ 3*u^2-r^2 := by
      rcases le_total 1 (2*u^3*gd s (r^2)) with e|e
      --> e : 1 ≤ 2 * u ^ 3 * gd s (r ^ 2)
      · have := mul_le_mul_of_nonneg_left e (show 0≤ r^2-u^2 by nlinarith only [a,p])
        --> this : (r ^ 2 - u ^ 2) * 1 ≤ (r ^ 2 - u ^ 2) * (2 * u ^ 3 * gd s (r ^ 2))
        linear_combination this+2*u^3*t1+2*u^2*c
      --> e : 2 * u ^ 3 * gd s (r ^ 2) ≤ 1
      · have := mul_le_mul_of_nonneg_left e (show 0≤ v^2-r^2 by nlinarith only [b,hr])
        --> this : (v ^ 2 - r ^ 2) * (2 * u ^ 3 * gd s (r ^ 2)) ≤ (v ^ 2 - r ^ 2) * 1
        linear_combination this+2*u^3*t2+d
    refine le_of_mul_le_mul_left ?_ (show 0<2*u^3 by ps)
    --> ⊢ 2 * u ^ 3 * (r * gs s (r ^ 2)) ≤ 2 * u ^ 3 * 1
    linear_combination r*this+(r+2*u)*sq_nonneg (r-u)
  --> b : gr NG < r
  · refine le_trans ?_ (C NG (by omega)); unfold gs; sm; refine sum_le_sum fun j hj => ?_
    --> j : ℕ;  hj : j ∈ range (gn s)
    --> ⊢ r * (gc s j * rexp (-ga s j * r ^ 2)) ≤ gr NG * (gc s j * rexp (-ga s j * gr NG ^ 2))
    obtain ⟨c,d⟩ := F.1 s h3 j (mR hj); have e := B j (mR hj); have p := P NG (by omega)
    --> c : 0 < gc s j;  d : 0 ≤ ga s j;  e : 1 ≤ 2 * ga s j * gr NG ^ 2;  p : 0 < gr NG
    generalize gr NG=u at *
    --> u : ℝ;  B : ∀ j < gn s, 1 ≤ 2 * ga s j * u ^ 2;  b : u < r;  e : 1 ≤ 2 * ga s j * u ^ 2;  p : 0 < u
    --> ⊢ r * (gc s j * rexp (-ga s j * r ^ 2)) ≤ u * (gc s j * rexp (-ga s j * u ^ 2))
    have : r ≤ u*exp (ga s j*(r^2-u^2)) := by
      linear_combination u*add_one_le_exp (ga s j*(r^2-u^2))+mul_le_mul_of_nonneg_left e (sub_pos.2 b).le+u*ga s j*sq_nonneg (r-u)
    rw [show -ga s j*u^2 = -ga s j*r^2+ga s j*(r^2-u^2) by ring,exp_add]
    --> ⊢ … ≤ u * (gc s j * (rexp (-ga s j * r ^ 2) * rexp (ga s j * (r ^ 2 - u ^ 2))))
    linear_combination gc s j*exp (-ga s j*r^2)*this
lemma major (F : Facts) {r : ℝ} (hr : 0< r) : 1/r ≤ gs 2 (r^2)+1/1000000/r^2 := by
  obtain ⟨A,P,B,C,D⟩ := F.2.1; have h3 : 2<3 := by omega
  --> A : gr 0 ≤ 1e-6;  P : ∀ i < NG + 1, 0 < gr i;  B : 0 < gn 2;  C : ga 2 0 = 0;  D : 1 ≤ gr NG * gc 2 0
  rcases le_or_gt r (gr 0) with a|a
  --> a : r ≤ gr 0
  · refine le_add_of_nonneg_of_le (gpos F h3 _) ?_
    --> ⊢ 1 / r ≤ 1 / 1000000 / r ^ 2
    rw [div_le_div_iff₀ hr (by ps)]; norm_num at A; /-> A : gr 0 ≤ 1 / 1000000  ⊢ 1 * r ^ 2 ≤ 1 / 1000000 * r -/ nlinarith
  --> a : gr 0 < r
  refine le_add_of_le_of_nonneg ?_ (by ps); rw [div_le_iff₀' hr]
  --> ⊢ 1 ≤ r * gs 2 (r ^ 2)
  rcases le_or_gt r (gr NG) with b|b
  --> b : r ≤ gr NG
  · obtain ⟨i,hi,a,b⟩ := locate gr NG a b
    --> i : ℕ;  hi : i < NG;  a : gr i < r;  b : r ≤ gr (i + 1)
    have p := P i (by omega); obtain ⟨c,d⟩ := F.2.2.2.1 i hi
    --> p : 0 < gr i;  c : 1 ≤ gr i * gs 2 (gr i ^ 2)
    --> d : 1 ≤ gr (i + 1) * (gs 2 (gr i ^ 2) - gd 2 (gr i ^ 2) * (gr (i + 1) ^ 2 - gr i ^ 2))
    generalize gr i=u at *; generalize gr (i+1)=v at *
    --> u : ℝ;  a : u < r;  p : 0 < u;  c : 1 ≤ u * gs 2 (u ^ 2);  v : ℝ;  b : r ≤ v
    --> d : 1 ≤ v * (gs 2 (u ^ 2) - gd 2 (u ^ 2) * (v ^ 2 - u ^ 2))
    refine le_trans ?_ (mul_le_mul_of_nonneg_left (gtan F h3 (u^2) _) hr.le)
    --> ⊢ 1 ≤ r * (gs 2 (u ^ 2) - gd 2 (u ^ 2) * (r ^ 2 - u ^ 2))
    have g : 0≤ gd 2 (u^2) := sum_nonneg fun j hj => by obtain ⟨_,_⟩ := F.1 2 h3 j (mR hj); /-> j : ℕ;  hj : j ∈ range (gn 2);  left✝ : 0 < gc 2 j;  right✝ : 0 ≤ ga 2 j  ⊢ 0 ≤ gc 2 j * ga 2 j * rexp (-ga 2 j * u ^ 2) -/ ps
    have a' := sub_pos.2 a; have b' := sub_nonneg.2 b; have := hr.trans_le b
    --> a' : 0 < r - u;  b' : 0 ≤ v - r;  this : 0 < v
    refine le_of_mul_le_mul_left ?_ (show 0< v-u by linarith)
    --> ⊢ (v - u) * 1 ≤ (v - u) * (r * (gs 2 (u ^ 2) - gd 2 (u ^ 2) * (r ^ 2 - u ^ 2)))
    linear_combination (v-r)*c+(r-u)*d+(v-r)*(r-u)*((v-r)+(r-u))*(u+v+r)*g
  --> b : gr NG < r
  · have : gc 2 0*exp (-ga 2 0*r^2) ≤ gs 2 (r^2) := single_le_sum (f:=fun j => gc 2 j*exp (-ga 2 j*r^2)) (fun j hj => by have := (F.1 2 h3 j (mR hj)).1; ps) (mem_range.2 B)
    simp [C] at this; /-> this : gc 2 0 ≤ gs 2 (r ^ 2) -/ nlinarith [(F.1 2 h3 0 B).1]
lemma fatou {f : ℕ → Cf → ℝ} {g : Cf → ℝ} {C} (p : ∀ n x, 0≤ f n x) (q : ∀ x, 0≤ g x) (h : ∀ n, Integrable (f n) ∧ ∫ x, f n x ≤ C) (t : ∀ᵐ x, Filter.Tendsto (f · x) .atTop (nhds (g x))) : ∃ v≤C, HI volume g v := by
  have m := aestronglyMeasurable_of_tendsto_ae _ (fun n => (h n).1.1) t
  --> m : AEStronglyMeasurable g volume
  have : ∫⁻ x, .ofReal (g x) ≤ .ofReal C := by
    rw [← lintegral_congr_ae (t.mono fun x h => (ENNReal.tendsto_ofReal h).liminf_eq)]
    --> ⊢ ∫⁻ (a : Cf), Filter.liminf (fun a_1 => ENNReal.ofReal (f a_1 a)) Filter.atTop ≤ ENNReal.ofReal C
    refine (lintegral_liminf_le' fun n => (h n).1.aemeasurable.ennreal_ofReal).trans (Filter.liminf_le_of_frequently_le' (.of_forall fun n => ?_))
    --> n : ℕ  ⊢ ∫⁻ (a : Cf), ENNReal.ofReal (f n a) ∂volume ≤ ENNReal.ofReal C
    rw [← ofReal_integral_eq_lintegral_ofReal (h n).1 (.of_forall (p n))]; /-> ⊢ ENNReal.ofReal (∫ (x : Cf), f n x ∂volume) ≤ ENNReal.ofReal C -/ exact ENNReal.ofReal_le_ofReal (h n).2
  refine ⟨_,?_,⟨m,(hasFiniteIntegral_iff_ofReal (.of_forall q)).2 (this.trans_lt (by simp))⟩,integral_eq_lintegral_of_nonneg_ae (.of_forall q) m⟩
  --> ⊢ (∫⁻ (a : Cf), ENNReal.ofReal (g a)).toReal ≤ C
  exact ENNReal.toReal_le_of_le_ofReal ((integral_nonneg (p 0)).trans (h 0).2) this
def e3 (k : Fin 3) : Space := EuclideanSpace.single k 1
def Dv (ψ : Cf → ℝ) (i : Fin 19) (k : Fin 3) (x : Cf) := fderiv ℝ ψ x (Pi.single i (e3 k))
def Sm (ψ : Cf → ℝ) := ContDiff ℝ (⊤:ℕ∞) ψ ∧ HasCompactSupport ψ
@[fun_prop] lemma gsc (s) : Continuous (gs s) := by unfold gs; /-> ⊢ Continuous fun q => ∑ j ∈ range (gn s), gc s j * rexp (-ga s j * q) -/ fp
instance : (volume : Measure Cf).IsAddHaarMeasure := Measure.pi.isAddHaarMeasure _
variable {ψ : Cf → ℝ}
lemma Sm.dc (h : Sm ψ) (i k) : Continuous (Dv ψ i k) := (h.1.continuous_fderiv (by simp)).clm_apply continuous_const
lemma Sm.i1 (h : Sm ψ) {f : Cf → ℝ} (c : Continuous f) (z : ∀ x, ψ x=0 → f x=0) : Integrable f := c.integrable_of_hasCompactSupport (h.2.mono fun x => mt (z x))
lemma Sm.i2 (h : Sm ψ) (i k) : Integrable fun x => Dv ψ i k x^2 := by
  have := h.dc i k
  --> this : Continuous (Dv ψ i k)
  refine Continuous.integrable_of_hasCompactSupport (by fp) ((h.2.fderiv ℝ).mono fun x => mt fun e => by simp [Dv,e])
def Tk (ψ i) := ∑ k, ∫ x, Dv ψ i k x^2
lemma Sm.tk (h : Sm ψ) (i) : HI volume (fun x => ∑ k, Dv ψ i k x^2) (Tk ψ i) := .sum _ fun k _ => .of (h.i2 i k)
lemma hardy (h : Sm ψ) (i) (d : Cf → Space) (c : Continuous d) (l : ∀ (x:Cf) (t:ℝ) (v:Space), d (x+t•(Pi.single i v:Cf))=d x+t•v) (n : ∀ᵐ x, d x≠0) : ∃ v≤4*Tk ψ i, HI volume (fun x => ψ x^2/‖d x‖^2) v := by
  have c1 := h.1.continuous; have c2 := h.dc i
  --> c1 : Continuous ψ;  c2 : ∀ (k : Fin 3), Continuous (Dv ψ i k)
  refine fatou (f:=fun n x => ψ x^2/(‖d x‖^2+1/(n+1))) (fun _ _ => by ps) (fun _ => by ps) (fun n => ?_) (n.mono fun x n => ?_)
  swap; /-> x : Cf;  n : d x ≠ 0  ⊢ Filter.Tendsto (fun x_1 => ψ x ^ 2 / (‖d x‖ ^ 2 + 1 / (↑x_1 + 1))) Filter.atTop (nhds (ψ x ^ 2 / ‖d x‖ ^ 2)) -/ exact tendsto_const_nhds.div (by simpa using tendsto_one_div_add_atTop_nhds_zero_nat.const_add (‖d x‖^2)) (by ps)
  --> n : ℕ
  --> ⊢ Integrable (fun x => ψ x ^ 2 / (‖d x‖ ^ 2 + 1 / (↑n + 1))) volume ∧ ∫ (x : Cf), ψ x ^ 2 / (‖d x‖ ^ 2 + 1 / (↑n + 1)) ≤ 4 * Tk ψ i
  have e : (0:ℝ)<1/(n+1) := by ps
  generalize (1/(n+1):ℝ)=η at e
  --> η : ℝ;  e : 0 < η
  --> ⊢ Integrable (fun x => ψ x ^ 2 / (‖d x‖ ^ 2 + η)) volume ∧ ∫ (x : Cf), ψ x ^ 2 / (‖d x‖ ^ 2 + η) ≤ 4 * Tk ψ i
  let w x := (‖d x‖^2+η)⁻¹
  have cw : Continuous w := Continuous.inv₀ (by fp) fun x => by ps
  have A (k) : HI volume (fun x => ψ x^2*(w x-2*d x k^2*w x^2)+2*ψ x*Dv ψ i k x*(d x k*w x)) 0 := by
    have a := h.i1 (f:=fun x => ψ x^2*(w x-2*d x k^2*w x^2)) (by fp) (by simp +contextual)
    --> a : Integrable (fun x => ψ x ^ 2 * (w x - 2 * (d x).ofLp k ^ 2 * w x ^ 2)) volume
    have b := h.i1 (f:=fun x => 2*ψ x*Dv ψ i k x*(d x k*w x)) (by fp) (by simp +contextual)
    --> b : Integrable (fun x => 2 * ψ x * Dv ψ i k x * ((d x).ofLp k * w x)) volume
    refine ((HI.of a).add (.of b)).cg (fun _ => rfl) (eq_neg_iff_add_eq_zero.1 ?_).symm
    --> ⊢ ∫ (x : Cf), … = -∫ (x : Cf), …
    refine integral_bilinear_hasLineDerivAt_right_eq_neg_left_of_integrable (B:=ContinuousLinearMap.mul ℝ ℝ) (v:=Pi.single i (e3 k)) b a (h.i1 (f:=fun x => ψ x^2*(d x k*w x)) (by fp) (by simp +contextual)) (fun x _ => ?_) (fun x _ => ?_)
    --> x : Fin 19 → Space;  x✝ : x ∈ tsupport fun x => (d x).ofLp k * w x
    --> ⊢ HasLineDerivAt ℝ (fun x => ψ x ^ 2) (2 * ψ x * Dv ψ i k x) x (Pi.single i (e3 k))
    · exact (HasDerivAt.fun_pow ((h.1.differentiable (by simp) x).hasFDerivAt.hasLineDerivAt (Pi.single i (e3 k))) 2).congr_deriv (by simp [Dv])
    --> x : Fin 19 → Space;  x✝ : x ∈ tsupport fun x => ψ x ^ 2
    --> ⊢ HasLineDerivAt ℝ (fun x => (d x).ofLp k * w x) (w x - 2 * (d x).ofLp k ^ 2 * w x ^ 2) x (Pi.single i (e3 k))
    · simp only [HasLineDerivAt,w,l]
      --> ⊢ HasDerivAt (fun t => (d x + t • e3 k).ofLp k * (‖d x + t • e3 k‖ ^ 2 + η)⁻¹) ((‖d x‖ ^ 2 + η)⁻¹ - 2 * (d x).ofLp k ^ 2 * (‖d x‖ ^ 2 + η)⁻¹ ^ 2) 0
      have := ((hasDerivAt_id' (0:ℝ)).const_add (d x k)).fun_mul (((((hasDerivAt_id' (0:ℝ)).smul_const (e3 k)).const_add (d x)).norm_sq.add_const η).fun_inv (by ps))
      --> this : HasDerivAt (fun i => ((d x).ofLp k + i) * (‖d x + i • e3 k‖ ^ 2 + η)⁻¹) (1 * (‖d x + 0 • e3 k‖ ^ 2 + η)⁻¹ + ((d x).ofLp k + 0) * (-(2 * inner ℝ (d x + 0 • e3 k) (1 • e3 k)) / (‖d x + 0 • e3 k‖ ^ 2 + η) ^ 2)) 0
      simp only [show ∀ t:ℝ, (d x+t•e3 k) k=d x k+t by simp [e3]]
      --> ⊢ HasDerivAt (fun t => ((d x).ofLp k + t) * (‖d x + t • e3 k‖ ^ 2 + η)⁻¹) … 0
      exact this.congr_deriv (by simp [e3,EuclideanSpace.inner_single_right]; /-> ⊢ (‖d x‖ ^ 2 + η)⁻¹ + (d x).ofLp k * (-(2 * (d x).ofLp k) / (‖d x‖ ^ 2 + η) ^ 2) = (‖d x‖ ^ 2 + η)⁻¹ - 2 * (d x).ofLp k ^ 2 * ((‖d x‖ ^ 2 + η) ^ 2)⁻¹ -/ ring)
  have I := h.i1 (f:=fun x => ψ x^2*w x) (by fp) (by simp +contextual)
  --> I : Integrable (fun x => ψ x ^ 2 * w x) volume
  refine ⟨I,((HI.of I).le (((h.tk i).mul 4).add ((HI.sum univ fun k _ => A k).mul 2)) fun x => ?_).trans (by simp)⟩
  --> x : Cf
  --> ⊢ ψ x ^ 2 * w x ≤ 4 * ∑ k, Dv ψ i k x ^ 2 + 2 * ∑ i_1, (ψ x ^ 2 * (w x - 2 * (d x).ofLp i_1 ^ 2 * w x ^ 2) + 2 * ψ x * Dv ψ i i_1 x * ((d x).ofLp i_1 * w x))
  have p : 0≤ w x := by ps
  have q : ‖d x‖^2*w x≤1 := (div_le_one (by ps)).2 (by linarith)
  rw [nsq] at q; simp only [Fin.sum_univ_three]
  --> q : ((d x).ofLp 0 ^ 2 + (d x).ofLp 1 ^ 2 + (d x).ofLp 2 ^ 2) * w x ≤ 1
  --> ⊢ ψ x ^ 2 * w x ≤ 4 * (Dv ψ i 0 x ^ 2 + Dv ψ i 1 x ^ 2 + Dv ψ i 2 x ^ 2) + 2 * (ψ x ^ 2 * (w x - 2 * (d x).ofLp 0 ^ 2 * w x ^ 2) + 2 * ψ x * Dv ψ i 0 x * ((d x).ofLp 0 * w x) + (ψ x ^ 2 * (w x - 2 * (d x).ofLp 1 ^ 2 * w x ^ 2) + 2 * ψ x * Dv ψ i 1 x * ((d x).ofLp 1 * w x)) + (ψ x ^ 2 * (w x - 2 * (d x).ofLp 2 ^ 2 * w x ^ 2) + 2 * ψ x * Dv ψ i 2 x * ((d x).ofLp 2 * w x)))
  have s k := sq_nonneg (2*Dv ψ i k x+ψ x*d x k*w x)
  --> s : ∀ (k : Fin 3), 0 ≤ (2 * Dv ψ i k x + ψ x * (d x).ofLp k * w x) ^ 2
  linear_combination s 0+s 1+s 2+5*ψ x^2*w x*q
lemma Sm.gi (h : Sm ψ) (s) (d : Cf → Space) (c : Continuous d) : Integrable fun x => gs s (‖d x‖^2)*ψ x^2 := h.i1 (by have := h.1.continuous; fp) (by simp +contextual)
lemma coul (F : Facts) (h : Sm ψ) (i) (d : Cf → Space) (c : Continuous d) (l : ∀ (x:Cf) (t:ℝ) (v:Space), d (x+t•(Pi.single i v:Cf))=d x+t•v) : Integrable (fun x => 1/‖d x‖*ψ x^2) ∧ (∀ s<2, ∫ x, gs s (‖d x‖^2)*ψ x^2 ≤ ∫ x, 1/‖d x‖*ψ x^2) ∧ ∫ x, 1/‖d x‖*ψ x^2 ≤ (∫ x, gs 2 (‖d x‖^2)*ψ x^2)+4/1000000*Tk ψ i := by
  have n : ∀ᵐ x, d x≠0 := by
    refine ae_mem_of_ae_add_linearMap_mem (LinearMap.toSpanSingleton ℝ Cf (Pi.single i (e3 0))) volume volume (s:={x | d x≠0}) (isOpen_ne_fun c continuous_const).measurableSet fun x => ?_
    --> x : Cf  ⊢ ∀ᵐ (x_1 : ℝ), x + (LinearMap.toSpanSingleton ℝ Cf (Pi.single i (e3 0))) x_1 ∈ {x | d x ≠ 0}
    filter_upwards [Measure.ae_ne volume (-d x 0)] with t ht e
    --> t : ℝ;  ht : t ≠ -(d x).ofLp 0
    --> e : d (x + (LinearMap.toSpanSingleton ℝ Cf (Pi.single i (e3 0))) t) = 0  ⊢ False
    rw [LinearMap.toSpanSingleton_apply,l] at e; have := congrArg (· 0) e; simp [e3] at this; /-> e : d x + t • e3 0 = 0;  this : (d x).ofLp 0 + t = 0 -/ exact ht (by linarith)
  obtain ⟨v,a,b⟩ := hardy h i d c l n
  --> v : ℝ;  a : v ≤ 4 * Tk ψ i;  b : HI volume (fun x => ψ x ^ 2 / ‖d x‖ ^ 2) v
  have B := (HI.of (h.gi 2 d c)).add (b.mul (1/1000000))
  --> B : HI volume (fun x => gs 2 (‖d x‖ ^ 2) * ψ x ^ 2 + 1 / 1000000 * (ψ x ^ 2 / ‖d x‖ ^ 2)) ((∫ (x : Cf), gs 2 (‖d x‖ ^ 2) * ψ x ^ 2) + 1 / 1000000 * v)
  have L : ∀ᵐ x, 1/‖d x‖*ψ x^2 ≤ gs 2 (‖d x‖^2)*ψ x^2+1/1000000*(ψ x^2/‖d x‖^2) := n.mono fun x n => by linear_combination ψ x^2*major F (norm_pos_iff.2 n)
  have I : Integrable (fun x => 1/‖d x‖*ψ x^2) := B.1.mono' (by have := h.1.continuous; exact Measurable.aestronglyMeasurable (by fp)) (L.mono fun x h => by rwa [norm_of_nonneg (by ps)])
  exact ⟨I,fun s hs => integral_mono_ae (h.gi s d c) I (n.mono fun x n => mul_le_mul_of_nonneg_right (minor F hs (norm_pos_iff.2 n)) (sq_nonneg _)),by linarith [(HI.of I).ale B L]⟩
def Ed (κ : ℝ) (u v : ℝ → ℝ) (ψ : Cf → ℝ) (x : Cf) := ∑ i, (κ*∑ k, Dv ψ i k x^2+1/2*∑ j ∈ univ.erase i, u ‖x i-x j‖*ψ x^2-∑ a ∈ range 5, ZC a*(v ‖x i-pt (ZP a)‖*ψ x^2))+ENN*ψ x^2
abbrev Eg (κ s t) := Ed κ (fun r => gs s (r^2)) (fun r => gs t (r^2))
lemma ZCp (a) : 0≤ZC a := by unfold ZC; /-> ⊢ 0 ≤ ↑(if a = 1 then 1 else if a = 2 then 3 else 5) -/ ps
lemma ZCs : ∑ a ∈ range 5, ZC a=19 := by norm_num [sum_range_succ,ZC]
lemma ened : states.energy ψ=∫ x, Ed (1/2) (1/·) (1/·) ψ x := by
  unfold Particles.energy; refine congrArg (integral volume) (funext fun x => ?_)
  --> x : Fin 19 → Space
  --> ⊢ kinetic states.mass ψ x + states.potential x * ψ x ^ 2 = Ed (1 / 2) (fun x => 1 / x) (fun x => 1 / x) ψ x
  have a : nuclearRepulsion nuclei=ENN := by
    have (a b : ℝ) : ‖(!₂[0,0,a]-!₂[0,0,b]:Space)‖=|a-b| := by simp [EuclideanSpace.norm_eq,Fin.sum_univ_three,sqrt_sq_eq_abs]
    simp only [nuclearRepulsion,nuclei,List.map,this]; /-> ⊢ [5 * 1 / |-5.918 - -3.002|, 5 * 3 / |-5.918 - 6.697|, 5 * 5 / |-5.918 - 2.716|, 5 * 5 / |-5.918 - -0.216|].sum + ([1 * 3 / |-3.002 - 6.697|, 1 * 5 / |-3.002 - 2.716|, 1 * 5 / |-3.002 - -0.216|].sum + ([3 * 5 / |6.697 - 2.716|, 3 * 5 / |6.697 - -0.216|].sum + ([5 * 5 / |2.716 - -0.216|].sum + ([].sum + 0)))) = ENN -/ norm_num [ENN,sum_range_succ,ZC,ZP]
  have b (y : Space) : (nuclei.map fun n => n.1/‖y-n.2‖).sum=∑ a ∈ range 5, ZC a*(1/‖y-pt (ZP a)‖) := by
    simp [nuclei,sum_range_succ,ZC,ZP,pt]; /-> ⊢ 5 / ‖y - !₂[0, 0, -5.918]‖ + (‖y - !₂[0, 0, -3.002]‖⁻¹ + (3 / ‖y - !₂[0, 0, 6.697]‖ + (5 / ‖y - !₂[0, 0, 2.716]‖ + 5 / ‖y - !₂[0, 0, -0.216]‖))) = 5 * ‖y - !₂[0, 0, -5.918]‖⁻¹ + ‖y - !₂[0, 0, -3.002]‖⁻¹ + 3 * ‖y - !₂[0, 0, 6.697]‖⁻¹ + 5 * ‖y - !₂[0, 0, 2.716]‖⁻¹ + 5 * ‖y - !₂[0, 0, -0.216]‖⁻¹ -/ ring
  have c : ∑ i, ∑ j ∈ univ.erase i, 1/‖x i-x j‖=2*∑ i, ∑ j ∈ Iio i, 1/‖x i-x j‖ := by
    have (i : Fin 19) : univ.erase i=Iio i ∪ Ioi i := by ext; /-> ⊢ a✝ ∈ univ.erase i ↔ a✝ ∈ Iio i ∪ Ioi i -/ simp
    simp only [this,sum_union (disjoint_Ioi_Iio _).symm,sum_add_distrib,two_mul,add_right_inj]
    --> ⊢ ∑ x_1, ∑ x_2 > x_1, 1 / ‖x x_1 - x x_2‖ = ∑ x_1, ∑ x_2 < x_1, 1 / ‖x x_1 - x x_2‖
    rw [sum_comm' (t':=univ) (s':=Iio) (by simp)]; /-> ⊢ ∑ y, ∑ x_1 < y, 1 / ‖x x_1 - x y‖ = ∑ x_1, ∑ x_2 < x_1, 1 / ‖x x_1 - x x_2‖ -/ simp only [norm_sub_rev]
  simp only [states,Particles.restrict,molecule,kinetic,coulomb,a,b,Ed,Dv,e3,sum_add_distrib,sum_sub_distrib,← mul_assoc,← sum_mul,← mul_sum,← sum_div,c]; ring
end
noncomputable section
open MeasureTheory Finset Numerics Real
variable {ψ : Cf → ℝ}
lemma ebd (F : Facts) (h : Sm ψ) : ∫ x, Eg KA 0 2 ψ x ≤ states.energy ψ ∧ states.energy ψ ≤ ∫ x, Eg 0.500036 2 1 ψ x := by
  have A (i j) (n : j ∈ univ.erase i) := coul F h i (fun x => x i-x j) (by fp) (fun x t v => by simp [ne_of_mem_erase n]; /-> i j : Fin 19;  n : j ∈ univ.erase i;  x : Cf;  t : ℝ;  v : Space  ⊢ x i + t • v - x j = x i - x j + t • v -/ abel)
  --> A : ∀ (i j : Fin 19), j ∈ univ.erase i → Integrable (fun x => 1 / ‖x i - x j‖ * ψ x ^ 2) volume ∧ (∀ s < 2, ∫ (x : Cf), gs s (‖x i - x j‖ ^ 2) * ψ x ^ 2 ≤ ∫ (x : Cf), 1 / ‖x i - x j‖ * ψ x ^ 2) ∧ ∫ (x : Cf), 1 / ‖x i - x j‖ * ψ x ^ 2 ≤ (∫ (x : Cf), gs 2 (‖x i - x j‖ ^ 2) * ψ x ^ 2) + 4 / 1000000 * Tk ψ i
  have B (i a) := coul F h i (fun x => x i-pt (ZP a)) (by fp) (fun x t v => by simp; /-> i : Fin 19;  a : ℕ;  x : Cf;  t : ℝ;  v : Space  ⊢ x i + t • v - pt (ZP a) = x i - pt (ZP a) + t • v -/ abel)
  --> B : ∀ (i : Fin 19) (a : ℕ), Integrable (fun x => 1 / ‖x i - pt (ZP a)‖ * ψ x ^ 2) volume ∧ (∀ s < 2, ∫ (x : Cf), gs s (‖x i - pt (ZP a)‖ ^ 2) * ψ x ^ 2 ≤ ∫ (x : Cf), 1 / ‖x i - pt (ZP a)‖ * ψ x ^ 2) ∧ ∫ (x : Cf), 1 / ‖x i - pt (ZP a)‖ * ψ x ^ 2 ≤ (∫ (x : Cf), gs 2 (‖x i - pt (ZP a)‖ ^ 2) * ψ x ^ 2) + 4 / 1000000 * Tk ψ i
  have E (κ) (u v : ℝ → ℝ) (a : ∀ i, ∀ j ∈ univ.erase i, Integrable fun x : Cf => u ‖x i-x j‖*ψ x^2) (b : ∀ i a, Integrable fun x : Cf => v ‖x i-pt (ZP a)‖*ψ x^2) : ∫ x, Ed κ u v ψ x=∑ i, (κ*Tk ψ i+1/2*(∑ j ∈ univ.erase i, ∫ x : Cf, u ‖x i-x j‖*ψ x^2)-∑ a ∈ range 5, ZC a*∫ x : Cf, v ‖x i-pt (ZP a)‖*ψ x^2)+∫ x, ENN*ψ x^2 := by
    have c := h.1.continuous
    --> c : Continuous ψ
    have d := HI.of (h.i1 (f:=fun x => ENN*ψ x^2) (continuous_const.mul (c.pow 2)) (fun x e => by simp only [e]; /-> x : Cf;  e : ψ x = 0  ⊢ ENN * 0 ^ 2 = 0 -/ ring))
    --> d : HI volume (fun x => ENN * ψ x ^ 2) (∫ (x : Cf), ENN * ψ x ^ 2)
    have e (i : Fin 19) := HI.sum (univ.erase i) fun j n => HI.of (a i j n)
    --> e : ∀ (i : Fin 19), HI volume (fun x => ∑ i_1 ∈ univ.erase i, u ‖x i - x i_1‖ * ψ x ^ 2) (∑ i_1 ∈ univ.erase i, ∫ (x : Cf), u ‖x i - x i_1‖ * ψ x ^ 2 ∂volume)
    have f (i : Fin 19) := HI.sum (range 5) fun a _ => (HI.of (b i a)).mul (ZC a)
    --> f : ∀ (i : Fin 19), HI volume (fun x => ∑ i_1 ∈ range 5, ZC i_1 * (v ‖x i - pt (ZP i_1)‖ * ψ x ^ 2)) (∑ i_1 ∈ range 5, ZC i_1 * ∫ (x : Cf), v ‖x i - pt (ZP i_1)‖ * ψ x ^ 2 ∂volume)
    have g := (HI.sum univ fun (i : Fin 19) _ => (((h.tk i).mul κ).add ((e i).mul (1/2))).sub (f i)).add d
    --> g : HI volume (fun x => ∑ i, (κ * ∑ k, Dv ψ i k x ^ 2 + 1 / 2 * ∑ i_1 ∈ univ.erase i, u ‖x i - x i_1‖ * ψ x ^ 2 - ∑ i_1 ∈ range 5, ZC i_1 * (v ‖x i - pt (ZP i_1)‖ * ψ x ^ 2)) + ENN * ψ x ^ 2) (∑ i, (κ * Tk ψ i + 1 / 2 * ∑ i_1 ∈ univ.erase i, ∫ (x : Cf), u ‖x i - x i_1‖ * ψ x ^ 2 ∂volume - ∑ i_1 ∈ range 5, ZC i_1 * ∫ (x : Cf), v ‖x i - pt (ZP i_1)‖ * ψ x ^ 2 ∂volume) + ∫ (x : Cf), ENN * ψ x ^ 2)
    unfold Ed; /-> ⊢ ∫ (x : Cf), ∑ i, (κ * ∑ k, Dv ψ i k x ^ 2 + 1 / 2 * ∑ j ∈ univ.erase i, u ‖x i - x j‖ * ψ x ^ 2 - ∑ a ∈ range 5, ZC a * (v ‖x i - pt (ZP a)‖ * ψ x ^ 2)) + ENN * ψ x ^ 2 = … -/ exact g.2
  have G (κ s t) := E κ (fun r => gs s (r^2)) (fun r => gs t (r^2)) (fun i j _ => h.gi s (fun x => x i-x j) (by fp)) (fun i j => h.gi t (fun x => x i-pt (ZP j)) (by fp))
  --> G : ∀ (κ : ℝ) (s t : ℕ), ∫ (x : Cf), Ed κ (fun r => gs s (r ^ 2)) (fun r => gs t (r ^ 2)) ψ x = ∑ i, ((κ * Tk ψ i + 1 / 2 * ∑ j ∈ univ.erase i, ∫ (x : Cf), gs s (‖x i - x j‖ ^ 2) * ψ x ^ 2) - ∑ a ∈ range 5, ZC a * ∫ (x : Cf), gs t (‖x i - pt (ZP a)‖ ^ 2) * ψ x ^ 2) + ∫ (x : Cf), ENN * ψ x ^ 2
  rw [ened]; simp only [Eg]; rw [G,G,E _ (1/·) (1/·) (fun i j n => (A i j n).1) fun i a => (B i a).1]
  constructor <;> refine add_le_add (sum_le_sum fun i _ => ?_) le_rfl
  --> i : Fin 19;  x✝ : i ∈ univ
  --> ⊢ (KA * Tk ψ i + 1 / 2 * ∑ j ∈ univ.erase i, ∫ (x : Cf), gs 0 (‖x i - x j‖ ^ 2) * ψ x ^ 2) - ∑ a ∈ range 5, ZC a * ∫ (x : Cf), gs 2 (‖x i - pt (ZP a)‖ ^ 2) * ψ x ^ 2 ≤ (1 / 2 * Tk ψ i + 1 / 2 * ∑ j ∈ univ.erase i, ∫ (x : Cf), 1 / ‖x i - x j‖ * ψ x ^ 2) - ∑ a ∈ range 5, ZC a * ∫ (x : Cf), 1 / ‖x i - pt (ZP a)‖ * ψ x ^ 2
  · have a := sum_le_sum fun j n => (A i j n).2.1 0 (by omega)
    --> a : ∑ i_1 ∈ univ.erase i, ∫ (x : Cf), gs 0 (‖x i - x i_1‖ ^ 2) * ψ x ^ 2 ≤ ∑ i_1 ∈ univ.erase i, ∫ (x : Cf), 1 / ‖x i - x i_1‖ * ψ x ^ 2
    have b := sum_le_sum (s:=range 5) fun a _ => mul_le_mul_of_nonneg_left (B i a).2.2 (ZCp a)
    --> b : ∑ i_1 ∈ range 5, ZC i_1 * ∫ (x : Cf), 1 / ‖x i - pt (ZP i_1)‖ * ψ x ^ 2 ≤ ∑ i_1 ∈ range 5, ZC i_1 * ((∫ (x : Cf), gs 2 (‖x i - pt (ZP i_1)‖ ^ 2) * ψ x ^ 2) + 4 / 1000000 * Tk ψ i)
    simp only [mul_add,sum_add_distrib,← sum_mul,ZCs] at b; unfold KA; /-> b : … ≤ (∑ x ∈ range 5, ZC x * ∫ (x_1 : Cf), gs 2 (‖x_1 i - pt (ZP x)‖ ^ 2) * ψ x_1 ^ 2) + 19 * (4 / 1000000 * Tk ψ i)  ⊢ (0.499924 * Tk ψ i + …) - … ≤ … -/ linarith
  --> i : Fin 19;  x✝ : i ∈ univ
  --> ⊢ (1 / 2 * Tk ψ i + 1 / 2 * ∑ j ∈ univ.erase i, ∫ (x : Cf), 1 / ‖x i - x j‖ * ψ x ^ 2) - ∑ a ∈ range 5, ZC a * ∫ (x : Cf), 1 / ‖x i - pt (ZP a)‖ * ψ x ^ 2 ≤ (0.500036 * Tk ψ i + 1 / 2 * ∑ j ∈ univ.erase i, ∫ (x : Cf), gs 2 (‖x i - x j‖ ^ 2) * ψ x ^ 2) - ∑ a ∈ range 5, ZC a * ∫ (x : Cf), gs 1 (‖x i - pt (ZP a)‖ ^ 2) * ψ x ^ 2
  · have a := sum_le_sum fun j n => (A i j n).2.2
    --> a : ∑ i_1 ∈ univ.erase i, ∫ (x : Cf), 1 / ‖x i - x i_1‖ * ψ x ^ 2 ≤ ∑ i_1 ∈ univ.erase i, ((∫ (x : Cf), gs 2 (‖x i - x i_1‖ ^ 2) * ψ x ^ 2) + 4 / 1000000 * Tk ψ i)
    have b := sum_le_sum (s:=range 5) fun a _ => mul_le_mul_of_nonneg_left ((B i a).2.1 1 (by omega)) (ZCp a)
    --> b : ∑ i_1 ∈ range 5, ZC i_1 * ∫ (x : Cf), gs 1 (‖x i - pt (ZP i_1)‖ ^ 2) * ψ x ^ 2 ≤ ∑ i_1 ∈ range 5, ZC i_1 * ∫ (x : Cf), 1 / ‖x i - pt (ZP i_1)‖ * ψ x ^ 2
    rw [sum_add_distrib,sum_const,show (univ.erase i).card=18 by simp,nsmul_eq_mul] at a; push_cast at a; /-> a : … ≤ (∑ x ∈ univ.erase i, ∫ (x_1 : Cf), gs 2 (‖x_1 i - x_1 x‖ ^ 2) * ψ x_1 ^ 2) + 18 * (4 / 1000000 * Tk ψ i) -/ linarith
end
noncomputable section
open MeasureTheory Finset Numerics Real
open ComplexConjugate Equiv
lemma HI.mp {α β 𝕜 : Type*} [MeasurableSpace α] [MeasurableSpace β] [RCLike 𝕜] {μ : Measure α} {ν : Measure β} {f : β → 𝕜} {v e} (h : HI ν f v) (m : MeasurePreserving e μ ν) : HI μ (fun x => f (e x)) v :=
  ⟨m.integrable_comp_of_integrable h.1,by rw [← integral_map m.measurable.aemeasurable (m.map_eq ▸ h.1.1),m.map_eq,h.2]⟩
lemma HI.pr {α β 𝕜 : Type*} [MeasurableSpace α] [MeasurableSpace β] [RCLike 𝕜] {μ : Measure α} {ν : Measure β} [SFinite μ] [SFinite ν] {f : α → 𝕜} {g : β → 𝕜} {v w} (h : HI μ f v) (k : HI ν g w) : HI (μ.prod ν) (fun x => f x.1*g x.2) (v*w) := ⟨h.1.mul_prod k.1,by rw [integral_prod_mul,h.2,k.2]⟩
lemma two (i : Fin 19) (j : Fin 18) {h : Space×Space → ℂ} {v} {u : Fin 17 → Space → ℂ} (a : HI volume h v) (b : ∀ l, Integrable (u l)) : HI volume (fun x : Cf => h (x i,x (i.succAbove j))*∏ l, u l (x (i.succAbove (j.succAbove l)))) (v*∏ l, ∫ y, u l y) := by
  have c : HI volume (fun x : Fin 17 → Space => ∏ l, u l (x l)) (∏ l, ∫ y, u l y) := ⟨Integrable.fintype_prod b,integral_fintype_prod_eq_prod _⟩
  exact ((((a.pr c).mp (volume_preserving_prodAssoc.symm _)).mp ((MeasurePreserving.id volume).prod (volume_preserving_piFinSuccAbove (fun _ => Space) j))).mp (volume_preserving_piFinSuccAbove (fun _ => Space) i)).cg (fun x => rfl) rfl
abbrev Sa (i j : Fin 19) := i.val<10 ↔ j.val<10
abbrev Pe := Perm (Fin 19)
instance (priority:=high) fPe : Fintype Pe := Fintype.ofFinite _
def sg (σ : Pe) : ℝ := if ∀ i, Sa (σ i) i then ((Perm.sign σ:ℤ):ℝ) else 0
lemma sgn {σ} (h : sg σ≠0) : ∀ i, Sa (σ i) i := by by_contra k; /-> k : ¬∀ (i : Fin 19), Sa (σ i) i  ⊢ False -/ exact h (if_neg k)
lemma sas {i j} (h : Sa i j) (l) : Sa (swap i j l) l := by unfold Sa at *; /-> h : ↑i < 10 ↔ ↑j < 10  ⊢ ↑((swap i j) l) < 10 ↔ ↑l < 10 -/ grind
lemma sgl (σ) {i j} (n : i≠j) (h : Sa i j) : sg (swap i j*σ) = -sg σ := by
  have : (∀ l, Sa ((swap i j*σ) l) l) ↔ ∀ l, Sa (σ l) l := forall_congr' fun l => iff_congr (sas h _) .rfl
  simp only [sg,this]; /-> ⊢ (if ∀ (l : Fin 19), Sa (σ l) l then ↑↑(Perm.sign (swap i j * σ)) else 0) = -if ∀ (i : Fin 19), Sa (σ i) i then ↑↑(Perm.sign σ) else 0 -/ split_ifs <;> simp [n]
lemma sgr (σ) {i j} (n : i≠j) (h : Sa i j) : sg (σ*swap i j) = -sg σ := by
  have : (∀ l, Sa ((σ*swap i j) l) l) ↔ ∀ l, Sa (σ l) l := (swap i j).forall_congr fun l => iff_congr .rfl (sas h _).symm
  simp only [sg,this]; /-> ⊢ (if ∀ (l : Fin 19), Sa (σ l) l then ↑↑(Perm.sign (σ * swap i j)) else 0) = -if ∀ (i : Fin 19), Sa (σ i) i then ↑↑(Perm.sign σ) else 0 -/ split_ifs <;> simp [n]
def NS := ∑ σ, sg σ^2
lemma NSp : 0<NS := sum_pos' (fun _ _ => sq_nonneg _) ⟨1,mem_univ _,by simp [sg,Sa]⟩
variable (f g : Fin 19 → Space → ℂ)
def SD (x : Cf) := ∑ σ, sg σ*∏ l, f (σ l) (x l)
def SlT (i : Fin 19) (x : Cf) := ∑ σ, sg σ*(g (σ i) (x i)*∏ l, f (σ (i.succAbove l)) (x (i.succAbove l)))
lemma STf (i) : SlT f f i=SD f := by ext x; sc σ _h; /-> x : Cf;  σ : Pe;  _h : σ ∈ univ  ⊢ ↑(sg σ) * (f (σ i) (x i) * ∏ l, f (σ (i.succAbove l)) (x (i.succAbove l))) = ↑(sg σ) * ∏ l, f (σ l) (x l) -/ rw [Fin.prod_univ_succAbove _ i]
lemma SDs (i j) (x : Cf) : SD f (x ∘ swap i j)=∑ σ, sg σ*∏ l, f ((σ*swap i j) l) (x l) := by
  sc σ _h; rw [← Equiv.prod_comp (swap i j)]; /-> σ : Pe;  _h : σ ∈ univ  ⊢ ↑(sg σ) * ∏ i_1, f (σ ((swap i j) i_1)) ((x ∘ ⇑(swap i j)) ((swap i j) i_1)) = … -/ simp
lemma SDp {i j} (n : i≠j) (h : Sa i j) (x : Cf) : SD f (x ∘ swap i j)= -SD f x := by
  rw [SDs,← Equiv.sum_comp (Equiv.mulRight (swap i j))]; /-> ⊢ ∑ i_1, ↑(sg ((Equiv.mulRight (swap i j)) i_1)) * ∏ l, f (((Equiv.mulRight (swap i j)) i_1 * swap i j) l) (x l) = -SD f x -/ simp [SD,sgr _ n h]
lemma SDf (H : ∀ b : Fin 19, ∃ c : Fin 19, c.val<10 ∧ f c=f b) (j : Fin 19) (hj : 10≤ j.val) (x : Cf) : SD f x=∑ i : Fin 19 with i.val<10, SD f (x ∘ swap i j) := by
  let P (σ : Pe) := ∏ l, f (σ l) (x l)
  let T (b a) (σ : Pe) := if σ j=b then sg σ*P (swap a b*σ) else 0
  have A (b) : ∑ a : Fin 19 with a.val<10, ∑ σ, T b a σ=∑ σ : Pe, if σ j=b then sg σ*P σ else 0 := by
    by_cases hb : b.val<10
    --> hb : ↑b < 10
    · have (σ : Pe) (e : σ j=b) : sg σ=0 := by by_contra n; have := (sgn n j).1 (e ▸ hb); /-> n : ¬sg σ = 0;  this : ↑j < 10  ⊢ False -/ omega
      simp +contextual [T,this]
    --> hb : ¬↑b < 10
    obtain ⟨c,hc,e⟩ := H b
    --> c : Fin 19;  hc : ↑c < 10;  e : f c = f b
    have E (σ) : P (swap c b*σ)=P σ := prod_congr rfl fun l _ => by rw [Perm.mul_apply,apply_swap_eq_self e]
    rw [sum_eq_single_of_mem c (by simpa)]; /-> ⊢ ∑ σ, T b c σ = ∑ σ, if σ j = b then ↑(sg σ) * P σ else 0 -/ · simp only [T,E]
    --> ⊢ ∀ b_1 ∈ {a | ↑a < 10}, b_1 ≠ c → ∑ σ, T b b_1 σ = 0
    intro a ha n; have ha := (mem_filter.1 ha).2
    --> a : Fin 19;  ha✝ : a ∈ {a | ↑a < 10};  n : a ≠ c;  ha : ↑a < 10  ⊢ ∑ σ, T b a σ = 0
    have n1 : b≠a := by omega
    have n2 : b≠c := by omega
    have (σ : Pe) : T b a (swap a c*σ)= -T b a σ := by
      have : swap a b*(swap a c*σ)=swap c b*(swap a b*σ) := by rw [← mul_assoc,mul_swap_eq_swap_mul,swap_apply_left,swap_apply_of_ne_of_ne n.symm n2.symm,swap_comm b,mul_assoc]
      simp only [T,this,E,sgl _ n (iff_of_true ha hc),Perm.mul_apply,swap_apply_eq_iff,swap_apply_of_ne_of_ne n1 n2]; /-> ⊢ (if σ j = b then ↑(-sg σ) * P (swap a b * σ) else 0) = -if σ j = b then ↑(sg σ) * P (swap a b * σ) else 0 -/ split_ifs <;> simp
    have e := Equiv.sum_comp (Equiv.mulLeft (swap a c)) (T b a)
    --> e : ∑ i, T b a ((Equiv.mulLeft (swap a c)) i) = ∑ i, T b a i
    simp only [coe_mulLeft,this,sum_neg_distrib] at e; /-> e : -∑ x, T b a x = ∑ x, T b a x -/ linear_combination -e/2
  have := sum_congr (s₁:=univ) rfl fun b _ => A b
  --> this : ∑ b, ∑ a with ↑a < 10, ∑ σ, T b a σ = ∑ b, ∑ σ, if σ j = b then ↑(sg σ) * P σ else 0
  rw [sum3,eq_comm,sum_comm] at this; simp only [T,sum_ite_eq,mem_univ,if_true] at this
  --> this : ∑ x, ↑(sg x) * P x = ∑ x with ↑x < 10, ∑ x_1, ↑(sg x_1) * P (swap x (x_1 j) * x_1)
  refine this.trans ?_; simp only [SDs]; rw [sum_comm,eq_comm,sum_comm]; sc σ _h
  --> σ : Pe;  _h : σ ∈ univ
  --> ⊢ ∑ x_1 with ↑x_1 < 10, ↑(sg σ) * ∏ l, f ((σ * swap x_1 j) l) (x l) = ∑ x with ↑x < 10, ↑(sg σ) * P (swap x (σ j) * σ)
  by_cases z : sg σ=0; /-> z : sg σ = 0 -/ · simp [z]
  --> z : ¬sg σ = 0
  exact sum_equiv σ (fun i => by simpa using (sgn z i).symm) fun i _ => by rw [mul_swap_eq_swap_mul]
def ON := ∀ a b, Integrable (fun y => conj (f a y)*f b y) ∧ (Sa a b → ∫ y, conj (f a y)*f b y=if a=b then 1 else 0)
lemma SC2 (O : ON f) {i j} (n : j≠i) (w : Space → Space → ℂ) (M : Fin 19 → Fin 19 → Fin 19 → Fin 19 → ℂ) (h : ∀ a b c d, HI volume (fun p : Space×Space => conj (g a p.1)*g b p.1*(conj (f c p.2)*f d p.2)*w p.1 p.2) (M a b c d)) :
  HI volume (fun x => conj (SlT f g i x)*SlT f g i x*w (x i) (x j)) (∑ σ, sg σ^2*(M (σ i) (σ i) (σ j) (σ j)-if Sa (σ i) (σ j) then M (σ i) (σ j) (σ j) (σ i) else 0)) := by
  obtain ⟨k,e⟩ := Fin.exists_succAbove_eq n
  --> k : Fin 18;  e : i.succAbove k = j
  let r l := i.succAbove (k.succAbove l)
  refine (HI.sum univ fun (σ:Pe) _ => HI.sum univ fun (τ:Pe) _ => (two i k (h (σ i) (τ i) (σ j) (τ j)) fun l => (O (σ (r l)) (τ (r l))).1).mul (sg σ*sg τ)).cg (fun x => ?_) ?_
  --> x : Cf
  --> ⊢ … = ∑ i_1, ∑ i_2, ↑(sg i_1) * ↑(sg i_2) * ((starRingEnd ℂ) (g (i_1 i) (x i, x (i.succAbove k)).1) * g (i_2 i) (x i, x (i.succAbove k)).1 * ((starRingEnd ℂ) (f (i_1 j) (x i, x (i.succAbove k)).2) * f (i_2 j) (x i, x (i.succAbove k)).2) * w (x i, x (i.succAbove k)).1 (x i, x (i.succAbove k)).2 * ∏ l, (starRingEnd ℂ) (f (i_1 (r l)) (x (i.succAbove (k.succAbove l)))) * f (i_2 (r l)) (x (i.succAbove (k.succAbove l))))
  · simp only [SlT,map_sum]; rw [sum_mul_sum]; simp only [sum_mul]; sc σ _h; sc τ _h
    --> σ : Pe;  _h✝ : σ ∈ univ;  τ : Pe;  _h : τ ∈ univ  ⊢ (long)
    simp only [Fin.prod_univ_succAbove _ k,map_mul,map_prod,Complex.conj_ofReal,prod_mul_distrib,e,r]; ring
  --> ⊢ ∑ σ, … = ∑ i_1, ∑ i_2, ↑(sg i_1) * ↑(sg i_2) * (M (i_1 i) (i_2 i) (i_1 j) (i_2 j) * ∏ l, ∫ (y : Space), (starRingEnd ℂ) (f (i_1 (r l)) y) * f (i_2 (r l)) y)
  sc σ _h; by_cases z : sg σ=0; /-> σ : Pe;  _h : σ ∈ univ;  z : sg σ = 0  ⊢ … = ∑ i_1, ↑(sg σ) * ↑(sg i_1) * (M (σ i) (i_1 i) (σ j) (i_1 j) * ∏ l, ∫ (y : Space), (starRingEnd ℂ) (f (σ (r l)) y) * f (i_1 (r l)) y) -/ · simp [z]
  --> σ : Pe;  _h : σ ∈ univ;  z : ¬sg σ = 0
  --> ⊢ … = ∑ i_1, ↑(sg σ) * ↑(sg i_1) * (M (σ i) (i_1 i) (σ j) (i_1 j) * ∏ l, ∫ (y : Space), (starRingEnd ℂ) (f (σ (r l)) y) * f (i_1 (r l)) y)
  have s := sgn z
  --> s : ∀ (i : Fin 19), Sa (σ i) i
  have R (l) : swap i j (r l)=r l := swap_apply_of_ne_of_ne (by simp [r]) (by simp [r,← e])
  rw [Fintype.sum_eq_add σ (σ*swap i j) (by simp [n.symm])]
  --> ⊢ … = ↑(sg σ) * ↑(sg σ) * (M (σ i) (σ i) (σ j) (σ j) * ∏ l, ∫ (y : Space), (starRingEnd ℂ) (f (σ (r l)) y) * f (σ (r l)) y) + ↑(sg σ) * ↑(sg (σ * swap i j)) * (M (σ i) ((σ * swap i j) i) (σ j) ((σ * swap i j) j) * ∏ l, ∫ (y : Space), (starRingEnd ℂ) (f (σ (r l)) y) * f ((σ * swap i j) (r l)) y)
  · simp only [Perm.mul_apply,R,(O _ _).2 .rfl,if_true,prod_const_one,swap_apply_left,swap_apply_right]
    --> ⊢ … = ↑(sg σ) * ↑(sg σ) * (M (σ i) (σ i) (σ j) (σ j) * 1) + ↑(sg σ) * ↑(sg (σ * swap i j)) * (M (σ i) (σ j) (σ j) (σ i) * 1)
    split_ifs with c
    --> c : Sa (σ i) (σ j)  ⊢ ↑(sg σ) ^ 2 * (M (σ i) (σ i) (σ j) (σ j) - M (σ i) (σ j) (σ j) (σ i)) = …
    · rw [sgr _ n.symm ((s i).symm.trans (c.trans (s j)))]; push_cast; /-> ⊢ … = … + ↑(sg σ) * -↑(sg σ) * (M (σ i) (σ j) (σ j) (σ i) * 1) -/ ring
    --> c : ¬Sa (σ i) (σ j)  ⊢ ↑(sg σ) ^ 2 * (M (σ i) (σ i) (σ j) (σ j) - 0) = …
    · have : sg (σ*swap i j)=0 := by by_contra z; have := sgn z i; simp only [Perm.mul_apply,swap_apply_left] at this; /-> z : ¬sg (σ * swap i j) = 0;  this : Sa (σ j) i  ⊢ False -/ exact c ((s i).trans this.symm)
      rw [this]; push_cast; /-> ⊢ … = … + ↑(sg σ) * 0 * (M (σ i) (σ j) (σ j) (σ i) * 1) -/ ring
  --> ⊢ ∀ (x : Pe), x ≠ σ ∧ x ≠ σ * swap i j → ↑(sg σ) * ↑(sg x) * (M (σ i) (x i) (σ j) (x j) * ∏ l, ∫ (y : Space), (starRingEnd ℂ) (f (σ (r l)) y) * f (x (r l)) y) = 0
  rintro τ ⟨a,b⟩; by_contra N
  --> τ : Pe;  a : τ ≠ σ;  b : τ ≠ σ * swap i j
  --> N : ¬↑(sg σ) * ↑(sg τ) * (M (σ i) (τ i) (σ j) (τ j) * ∏ l, ∫ (y : Space), (starRingEnd ℂ) (f (σ (r l)) y) * f (τ (r l)) y) = 0
  --> ⊢ False
  simp only [mul_eq_zero,not_or,Complex.ofReal_eq_zero] at N
  --> N : (¬sg σ = 0 ∧ ¬sg τ = 0) ∧ ¬M (σ i) (τ i) (σ j) (τ j) = 0 ∧ ¬… = 0
  have E (l) (p : l≠i) (q : l≠j) : σ l=τ l := by
    obtain ⟨l,rfl⟩ := Fin.exists_succAbove_eq p
    --> l : Fin 18;  p : i.succAbove l ≠ i;  q : i.succAbove l ≠ j  ⊢ σ (i.succAbove l) = τ (i.succAbove l)
    obtain ⟨l,rfl⟩ := Fin.exists_succAbove_eq (show l≠k by rintro rfl; /-> e : i.succAbove l = j  ⊢ False -/ exact q e)
    --> l : Fin 17;  p : i.succAbove (k.succAbove l) ≠ i;  q : i.succAbove (k.succAbove l) ≠ j
    --> ⊢ σ (i.succAbove (k.succAbove l)) = τ (i.succAbove (k.succAbove l))
    by_contra c; /-> c : ¬σ (i.succAbove (k.succAbove l)) = τ (i.succAbove (k.succAbove l))  ⊢ False -/ exact N.2.2 (prod_eq_zero (mem_univ l) (((O _ _).2 ((s _).trans (sgn N.1.2 _).symm)).trans (if_neg c)))
  obtain ⟨p,rfl⟩ := mul_left_surjective σ τ
  --> p : Pe;  a : (fun x => σ * x) p ≠ σ;  b : (fun x => σ * x) p ≠ σ * swap i j
  --> N : (¬sg σ = 0 ∧ ¬sg ((fun x => σ * x) p) = 0) ∧ ¬M (σ i) (((fun x => σ * x) p) i) (σ j) (((fun x => σ * x) p) j) = 0 ∧ ¬∏ l, ∫ (y : Space), (starRingEnd ℂ) (f (σ (r l)) y) * f (((fun x => σ * x) p) (r l)) y = 0
  --> E : ∀ (l : Fin 19), l ≠ i → l ≠ j → σ l = ((fun x => σ * x) p) l
  simp at E a b
  --> E : ∀ (l : Fin 19), ¬l = i → ¬l = j → l = p l;  a : ¬p = 1;  b : ¬p = swap i j
  have I := p.injective; have e1 := E (p i); have e2 := E (p j); simp only [I.eq_iff] at e1 e2; have e3 := I.ne n
  --> I : Function.Injective ⇑p;  e1 : ¬p i = i → ¬p i = j → i = p i;  e2 : ¬p j = i → ¬p j = j → j = p j
  --> e3 : p j ≠ p i
  by_cases c : p i=i
  --> c : p i = i
  · exact a (Equiv.ext fun l => by change p l=l; clear * - E e2 e3 c; /-> l : Fin 19 -/ grind)
  --> c : ¬p i = i
  · exact b (Equiv.ext fun l => by clear * - E e1 e2 e3 c; /-> l : Fin 19  ⊢ p l = (swap i j) l -/ grind)
lemma SC1 (O : ON f) (i) (w : Space → ℂ) (h : ∀ a b, Integrable fun y => conj (g a y)*g b y*w y) :
  HI volume (fun x => conj (SlT f g i x)*SlT f g i x*w (x i)) (∑ σ, sg σ^2*∫ y, conj (g (σ i) y)*g (σ i) y*w y) := by
  obtain ⟨j,n⟩ := exists_ne i
  --> j : Fin 19;  n : j ≠ i
  refine (SC2 f g O n (fun y _ => w y) _ fun a b c d => ((HI.of (h a b)).pr (.of (O c d).1)).cg (fun _ => by ring) rfl).cg (fun _ => rfl) ?_
  --> ⊢ ∑ σ, … = ∑ σ, ↑(sg σ) ^ 2 * ((∫ (x : Space), (starRingEnd ℂ) (g (σ i) x) * g (σ i) x * w x ∂volume) * ∫ (x : Space), (starRingEnd ℂ) (f (σ j) x) * f (σ j) x ∂volume - if Sa (σ i) (σ j) then (∫ (x : Space), (starRingEnd ℂ) (g (σ i) x) * g (σ j) x * w x ∂volume) * ∫ (x : Space), (starRingEnd ℂ) (f (σ j) x) * f (σ i) x ∂volume else 0)
  sc σ _h; rw [(O _ _).2 .rfl,if_pos rfl]; split_ifs with c
  --> σ : Pe;  _h : σ ∈ univ;  c : Sa (σ i) (σ j)
  --> ⊢ … = ↑(sg σ) ^ 2 * ((∫ (y : Space), (starRingEnd ℂ) (g (σ i) y) * g (σ i) y * w y ∂volume) * 1 - …)
  · simp [(O _ _).2 c.symm,n]
  --> σ : Pe;  _h : σ ∈ univ;  c : ¬Sa (σ i) (σ j)
  --> ⊢ … = ↑(sg σ) ^ 2 * ((∫ (y : Space), (starRingEnd ℂ) (g (σ i) y) * g (σ i) y * w y ∂volume) * 1 - 0)
  · simp
lemma NSs (A : Fin 19 → ℂ) : ∑ i, ∑ σ, sg σ^2*A (σ i)=NS*∑ a, A a := by
  rw [sum_comm]; /-> ⊢ ∑ y, ∑ x, ↑(sg y) ^ 2 * A (y x) = ↑NS * ∑ a, A a -/ simp [← mul_sum,Equiv.sum_comp,NS,sum_mul]
lemma SDl (v : Space) (d : ∀ a y, HasDerivAt (fun t : ℝ => f a (y+t•v)) (g a y) 0) (i) (x : Cf) : HasDerivAt (fun t : ℝ => SD f (x+t•(Pi.single i v:Cf))) (SlT f g i x) 0 := by
  rw [← STf f i]; refine .fun_sum fun σ _ => .const_mul _ ?_
  --> σ : Pe;  x✝ : σ ∈ univ
  --> ⊢ HasDerivAt (fun t => f (σ i) ((x + t • Pi.single i v) i) * ∏ l, f (σ (i.succAbove l)) ((x + t • Pi.single i v) (i.succAbove l))) (g (σ i) (x i) * ∏ l, f (σ (i.succAbove l)) (x (i.succAbove l))) 0
  simpa using (d (σ i) (x i)).mul_const _
end
noncomputable section
open MeasureTheory Finset Numerics Real
def Wp (x : Cf) := ∑ i, (1/2*∑ j ∈ univ.erase i, gs 2 (‖x i-x j‖^2)-∑ a ∈ range 5, ZC a*gs 1 (‖x i-pt (ZP a)‖^2))+ENN
def Qd (B : ℝ) (ψ : Cf → ℝ) (x : Cf) := 0.500036*∑ i, ∑ k, Dv ψ i k x^2+(Wp x-B)*ψ x^2
@[fun_prop] lemma Wpc : Continuous Wp := by unfold Wp; /-> ⊢ Continuous fun x => ∑ i, (1 / 2 * ∑ j ∈ univ.erase i, gs 2 (‖x i - x j‖ ^ 2) - ∑ a ∈ range 5, ZC a * gs 1 (‖x i - pt (ZP a)‖ ^ 2)) + ENN -/ fp
variable {ψ : Cf → ℝ} {B : ℝ}
lemma alw (h : states.Allowed ψ) (b : ℝ → ℝ) : states.Allowed fun x => b (∑ i, ‖x i‖^2)*ψ x := by
  have a (x : Cf) (i j) : ∑ l, ‖(x ∘ Equiv.swap i j) l‖^2=∑ l, ‖x l‖^2 := Equiv.sum_comp (Equiv.swap i j) fun l => ‖x l‖^2
  have c (x : Cf) (t) : ∑ l, ‖(rotateAboutZ t ∘ x) l‖^2=∑ l, ‖x l‖^2 := by
    sc l _h; simp [nsq,rotateAboutZ]; /-> l : Fin 19;  _h : l ∈ univ  ⊢ (cos t * (x l).ofLp 0 - sin t * (x l).ofLp 1) ^ 2 + (sin t * (x l).ofLp 0 + cos t * (x l).ofLp 1) ^ 2 = (x l).ofLp 0 ^ 2 + (x l).ofLp 1 ^ 2 -/ linear_combination (x l 0^2+x l 1^2)*sin_sq_add_cos_sq t
  refine ⟨fun i j n s x => ?_,fun j s x => ?_,fun t x => ?_⟩ <;> simp only [a,c]
  --> i j : Fin 19;  n : i ≠ j;  s : ↑i < 10 ↔ ↑j < 10;  x : Fin 19 → Space
  --> ⊢ b (∑ l, ‖x l‖ ^ 2) * ψ (x ∘ ⇑(Equiv.swap i j)) = -(b (∑ l, ‖x l‖ ^ 2) * ψ x)
  · rw [h.1 i j n s]; /-> ⊢ b (∑ l, ‖x l‖ ^ 2) * -ψ x = -(b (∑ l, ‖x l‖ ^ 2) * ψ x) -/ ring
  --> j : Fin 19;  s : 10 ≤ ↑j;  x : Fin 19 → Space
  --> ⊢ b (∑ i, ‖x i‖ ^ 2) * ψ x = ∑ x_1 with ↑x_1 < 10, b (∑ i, ‖x i‖ ^ 2) * ψ (x ∘ ⇑(Equiv.swap x_1 j))
  · rw [← mul_sum,← h.2.1 j s]
  --> t : ℝ;  x : Fin 19 → Space
  --> ⊢ b (∑ l, ‖x l‖ ^ 2) * ψ (rotateAboutZ t ∘ x) + b (∑ l, ‖x l‖ ^ 2) * ψ (rotateAboutZ (-t) ∘ x) = 2 * cos (↑2 * t) * (b (∑ l, ‖x l‖ ^ 2) * ψ x)
  · rw [← mul_add,h.2.2]; /-> ⊢ b (∑ l, ‖x l‖ ^ 2) * (2 * cos (↑2 * t) * ψ x) = 2 * cos (↑2 * t) * (b (∑ l, ‖x l‖ ^ 2) * ψ x) -/ ring
lemma Qpos (F : Facts) (L : ∀ ψ, states.IsState ψ → B≤ states.energy ψ) (h : Sm ψ) (A : states.Allowed ψ) : 0≤∫ x, Qd B ψ x := by
  have c := h.1.continuous
  --> c : Continuous ψ
  have I := h.i1 (f:=fun x => ψ x^2) (by fp) (by simp)
  --> I : Integrable (fun x => ψ x ^ 2) volume
  rcases (integral_nonneg (μ:=volume) (f:=fun x => ψ x^2) fun x => sq_nonneg (ψ x)).eq_or_lt with z|z
  --> z : 0 = ∫ (x : Cf), ψ x ^ 2
  · refine integral_nonneg_of_ae (((integral_eq_zero_iff_of_nonneg (fun x => sq_nonneg (ψ x)) I).1 z.symm).mono fun x e => ?_)
    --> x : Cf;  e : (fun x => ψ x ^ 2) x = 0 x  ⊢ 0 x ≤ Qd B ψ x
    simp only [Qd,e,Pi.zero_apply,mul_zero]; /-> ⊢ 0 ≤ 0.500036 * ∑ i, ∑ k, Dv ψ i k x ^ 2 + 0 -/ ps
  --> z : 0 < ∫ (x : Cf), ψ x ^ 2
  obtain ⟨t,e⟩ : ∃ t:ℝ, t^2=(∫ x, ψ x^2)⁻¹ := ⟨_,sq_sqrt (by ps)⟩
  have s : Sm fun x => t*ψ x := ⟨contDiff_const.mul h.1,h.2.mul_left⟩
  have n : HI volume (fun x => (t*ψ x)^2) 1 := ((HI.of I).mul (t^2)).cg (fun _ => by ring) (by rw [e,inv_mul_cancel₀ z.ne'])
  have l := (L _ ⟨s.1,s.2,alw A fun _ => t,n.2⟩).trans (ebd F s).2
  --> l : B ≤ ∫ (x : Cf), Eg 0.500036 2 1 (fun x => t * ψ x) x
  have J : Integrable (Qd B ψ) := (((HI.sum univ fun i _ => h.tk i).mul 0.500036).add (.of (h.i1 (f:=fun x => (Wp x-B)*ψ x^2) (by fp) (by simp +contextual)))).1
  have D (i k x) : Dv (fun x => t*ψ x) i k x=t*Dv ψ i k x := by simp [Dv,fderiv_const_mul (h.1.differentiable (by simp) x)]
  rw [((((HI.of J).mul (t^2)).add (n.mul B)).cg (g:=Eg 0.500036 2 1 fun x => t*ψ x) (fun x => by
    --> x : Cf  ⊢ Eg 0.500036 2 1 (fun x => t * ψ x) x = t ^ 2 * Qd B ψ x + B * (t * ψ x) ^ 2
    simp only [Eg,Ed,Qd,Wp,D,mul_pow,sum_add_distrib,sum_sub_distrib,← mul_assoc,← sum_mul,← mul_sum]; ring) rfl).2] at l
  --> l : B ≤ (t ^ 2 * ∫ (x : Cf), Qd B ψ x) + B * 1
  exact nonneg_of_mul_nonneg_right (by linarith) (show 0< t^2 by rw [e]; /-> ⊢ 0 < (∫ (x : Cf), ψ x ^ 2)⁻¹ -/ ps)
lemma cut (F : Facts) (L : ∀ ψ, states.IsState ψ → B≤ states.energy ψ) (h : ContDiff ℝ (⊤:ℕ∞) ψ) (A : states.Allowed ψ) (I : Integrable fun x => ψ x^2) (J : ∀ i k, Integrable fun x => Dv ψ i k x^2) : Integrable (Qd B ψ) ∧ 0≤∫ x, Qd B ψ x := by
  have K : Integrable fun x => (Wp x-B)*ψ x^2 := by
    have g (s) (h : s<3) (d : Cf → Space) (c : Continuous d) : BM fun x => gs s (‖d x‖^2) := ⟨Continuous.measurable (by fp),gs s 0,fun x => by rw [abs_of_nonneg (gpos F h _)]; /-> s : ℕ;  h : s < 3;  d : Cf → Space;  c : Continuous d;  x : Cf  ⊢ gs s (‖d x‖ ^ 2) ≤ gs s 0 -/ exact gmon F h (by ps)⟩
    obtain ⟨m,C,b⟩ : BM fun x => Wp x-B := ((BM.sum _ fun i _ => ((BM.const _).mul (.sum _ fun j _ => g 2 (by omega) _ (by fp))).sub (.sum _ fun a _ => (BM.const _).mul (g 1 (by omega) _ (by fp)))).add (.const _)).sub (.const _)
    exact I.bdd_mul m.aestronglyMeasurable (.of_forall b)
  refine ⟨(((HI.sum univ fun i _ => .sum univ fun k _ => .of (J i k)).mul 0.500036).add (.of K)).1,?_⟩
  --> ⊢ 0 ≤ ∫ (x : Cf), Qd B ψ x
  let b : ContDiffBump (0:ℝ) := ⟨1/2,1,by ps,by norm_num⟩
  obtain ⟨χ,s,z,a⟩ : ∃ χ, Sm χ ∧ χ 0=1 ∧ ∀ t:ℝ, states.Allowed fun x => χ (t•x)*ψ x := by
    refine ⟨fun x => b (∑ i, ‖x i‖^2),⟨b.contDiff.comp (.sum fun i _ => .norm_sq ℝ (by fp)),.intro (isCompact_closedBall 0 1) fun x h => b.zero_of_le_dist ?_⟩,b.one_of_mem_closedBall (by simp [b]),fun t => ?_⟩
    --> x : Cf;  h : x ∉ Metric.closedBall 0 1  ⊢ b.rOut ≤ dist (∑ i, ‖x i‖ ^ 2) 0
    · rw [mem_closedBall_zero_iff,pi_norm_le_iff_of_nonneg zero_le_one] at h; push Not at h; obtain ⟨i,h⟩ := h
      --> i : Fin 19;  h : 1 < ‖x i‖
      rw [dist_zero_right]; /-> ⊢ b.rOut ≤ ‖∑ i, ‖x i‖ ^ 2‖ -/ exact (one_le_pow₀ h.le).trans ((single_le_sum (f:=fun i => ‖x i‖^2) (fun _ _ => by ps) (mem_univ i)).trans (le_abs_self _))
    --> t : ℝ  ⊢ states.Allowed fun x => (fun x => ↑b (∑ i, ‖x i‖ ^ 2)) (t • x) * ψ x
    · simpa [norm_smul,mul_pow,← mul_sum] using alw A fun q => b (t^2*q)
  have c1 := s.1.continuous; have c2 := s.dc; have c3 := h.continuous; have s1 := s.1
  --> c1 : Continuous χ;  c2 : ∀ (i : Fin 19) (k : Fin 3), Continuous (Dv χ i k);  c3 : Continuous ψ
  --> s1 : ContDiff ℝ (↑⊤) χ
  have c4 (i k) : Continuous (Dv ψ i k) := (h.continuous_fderiv (by simp)).clm_apply continuous_const
  have lim (u v p q : Cf → ℝ) (cu : Continuous u) (cv : Continuous v) (su : HasCompactSupport u) (sv : HasCompactSupport v) (cp : Continuous p) (cq : Continuous q) (w : Cf → ℝ) (cw : Continuous w) (ip : Integrable fun x => w x*p x^2) (iq : Integrable fun x => w x*q x^2) : ∃ g : Cf → ℝ, Integrable g ∧ ∀ t:ℝ, |t|≤1 → ∀ x, |w x*(u (t•x)*p x+t*v (t•x)*q x)^2|≤ g x := by
    obtain ⟨C,hC⟩ := cu.bounded_above_of_compact_support su
    --> C : ℝ;  hC : ∀ (x : Cf), ‖u x‖ ≤ C
    obtain ⟨D,hD⟩ := cv.bounded_above_of_compact_support sv
    --> D : ℝ;  hD : ∀ (x : Cf), ‖v x‖ ≤ D
    refine ⟨_,(ip.abs.const_mul (2*C^2)).add (iq.abs.const_mul (2*D^2)),fun t ht x => ?_⟩
    --> t : ℝ;  ht : |t| ≤ 1;  x : Cf
    --> ⊢ … ≤ ((fun x => 2 * C ^ 2 * |w x * p x ^ 2|) + fun x => 2 * D ^ 2 * |w x * q x ^ 2|) x
    have a : u (t•x)^2≤C^2 := sq_le_sq.2 ((hC _).trans (le_abs_self _))
    have b : (t*v (t•x))^2≤D^2 := sq_le_sq.2 (by rw [abs_mul]; /-> ⊢ |t| * |v (t • x)| ≤ |D| -/ exact (mul_le_of_le_one_left (by ps) ht).trans ((hD _).trans (le_abs_self _)))
    simp only [Pi.add_apply,abs_mul,abs_sq]
    --> ⊢ |w x| * … ≤ 2 * C ^ 2 * (|w x| * p x ^ 2) + 2 * D ^ 2 * (|w x| * q x ^ 2)
    linear_combination |w x| *(2*p x^2*a+2*q x^2*b+sq_nonneg (u (t•x)*p x-t*v (t•x)*q x))
  choose g gi gb using fun i k => lim χ (Dv χ i k) (Dv ψ i k) ψ c1 (c2 i k) s.2 (s.2.fderiv_apply ℝ _) (c4 i k) c3 (fun _ => 0.500036) (by fp) ((J i k).const_mul _) (I.const_mul _)
  --> g : Fin 19 → Fin 3 → Cf → ℝ;  gi : ∀ (i : Fin 19) (k : Fin 3), Integrable (g i k) volume
  --> gb : ∀ (i : Fin 19) (k : Fin 3) (t : ℝ), |t| ≤ 1 → ∀ (x : Cf), |0.500036 * (χ (t • x) * Dv ψ i k x + t * Dv χ i k (t • x) * ψ x) ^ 2| ≤ g i k x
  obtain ⟨e,ei,eb⟩ := lim χ 0 ψ ψ c1 continuous_const s.2 .zero c3 c3 (Wp ·-B) (by fp) K K
  --> e : Cf → ℝ;  ei : Integrable e volume
  --> eb : ∀ (t : ℝ), |t| ≤ 1 → ∀ (x : Cf), |(Wp x - B) * (χ (t • x) * ψ x + t * 0 (t • x) * ψ x) ^ 2| ≤ e x
  let G (t:ℝ) (x:Cf) := ∑ i, ∑ k, 0.500036*(χ (t•x)*Dv ψ i k x+t*Dv χ i k (t•x)*ψ x)^2+(Wp x-B)*(χ (t•x)*ψ x+t*0*ψ x)^2
  have C : ContinuousAt (fun t => ∫ x, G t x) 0 := by
    refine continuousAt_of_dominated (.of_forall fun t => Continuous.aestronglyMeasurable (by unfold G; fp)) ?_ ((HI.sum univ fun i _ => .sum univ fun k _ => .of (gi i k)).add (.of ei)).1 (.of_forall fun x => Continuous.continuousAt (by unfold G; /-> x : Cf  ⊢ Continuous fun x_1 => ∑ i, ∑ k, 0.500036 * (χ (x_1 • x) * Dv ψ i k x + x_1 * Dv χ i k (x_1 • x) * ψ x) ^ 2 + (Wp x - B) * (χ (x_1 • x) * ψ x + x_1 * 0 * ψ x) ^ 2 -/ fp))
    --> ⊢ ∀ᶠ (x : ℝ) in nhds 0, ∀ᵐ (a : Cf), ‖G x a‖ ≤ ∑ i, ∑ i_1, g i i_1 a + e a
    filter_upwards [Icc_mem_nhds neg_one_lt_zero zero_lt_one] with t ht
    --> t : ℝ;  ht : t ∈ Set.Icc (-1) 1  ⊢ ∀ᵐ (a : Cf), ‖G t a‖ ≤ ∑ i, ∑ i_1, g i i_1 a + e a
    exact .of_forall fun x => norm_add_le_of_le (norm_sum_le_of_le _ fun i _ => norm_sum_le_of_le _ fun k _ => gb i k t (abs_le.2 ht) x) (eb t (abs_le.2 ht) x)
  rw [show Qd B ψ=G 0 by ext; /-> x✝ : Cf  ⊢ Qd B ψ x✝ = G 0 x✝ -/ simp [G,Qd,z,mul_sum]]
  --> ⊢ 0 ≤ ∫ (x : Cf), G 0 x
  refine ge_of_tendsto (C.tendsto.mono_left (nhdsWithin_le_nhds (s:={0}ᶜ))) (eventually_nhdsWithin_of_forall fun t ht => ?_)
  --> t : ℝ;  ht : t ∈ {0}ᶜ  ⊢ 0 ≤ ∫ (x : Cf), G t x
  refine (Qpos F L ⟨ContDiff.mul (s1.comp (contDiff_const_smul t)) h,(s.2.comp_smul ht).mul_right⟩ (a t)).trans_eq (congrArg (integral volume) (funext fun x => ?_))
  --> x : Cf  ⊢ Qd B (fun x => (χ ∘ fun p => t • p) x * ψ x) x = G t x
  have (i : Fin 19) (k : Fin 3) : Dv (fun x => χ (t•x)*ψ x) i k x=χ (t•x)*Dv ψ i k x+t*Dv χ i k (t•x)*ψ x := by
    have := s1.differentiable (by simp)
    --> this : Differentiable ℝ χ
    unfold Dv; rw [fderiv_fun_mul (by fp) (h.differentiable (by simp) x),fderiv_comp_smul]; simp; /-> ⊢ ψ x * (t * (fderiv ℝ χ (t • x)) (Pi.single i (e3 k))) = t * (fderiv ℝ χ (t • x)) (Pi.single i (e3 k)) * ψ x -/ ring
  simp [Qd,G,this,mul_sum]
end
noncomputable section
open MeasureTheory Finset Numerics Real
open ComplexConjugate
lemma pks (p q) : pk p q=pk q p := by unfold pk kk; congr 1; /-> ⊢ -(be p * be q / (be p + be q)) * ((bc p - bc q) * (bc p - bc q)) = -(be q * be p / (be q + be p)) * ((bc q - bc p) * (bc q - bc p)) -/ ring
lemma pzs (p q) : pz p q=pz q p := by unfold pz cc; /-> ⊢ (be p * bc p + be q * bc q) / (be p + be q) = (be q * bc q + be p * bc p) / (be q + be p) -/ ring
lemma EQe (p q r s) : EQ2 p q r s=if bl p+bl r=bl q+bl s then ER p q r s else 0 := by
  have a (r s) (h : bl p=bl q) : ER q p r s=ER p q r s := by simp only [ER,pks q p,pzs q p,h,add_comm (be q) (be p)]
  have b (h : bl r=bl s) : ER p q s r=ER p q r s := by simp only [ER,pks s r,pzs s r,h,add_comm (be s) (be r)]
  unfold EQ2 EQ1 EQ; grind
def pr (p : ℕ) (x : Space) : ℂ := ze x^bl p*Ga (be p) (pt (bc p)) x
def dp (k : Fin 3) (p : ℕ) (x : Space) : ℂ := (bl p*ze x^(bl p-1)*ze (e3 k)-(2*be p*(x-pt (bc p)) k:ℝ)*ze x^bl p)*Ga (be p) (pt (bc p)) x
def ob (u : ℕ → Space → ℂ) (a : Fin 19) (x : Space) := ∑ p ∈ range NB, CO (a%10) p*u p x
def PP := range NB ×ˢ range NB
def dd (a b : Fin 19) (P : ℕ×ℕ) := CO (a%10) P.1*CO (b%10) P.2
lemma obb (u a b x) : conj (ob u a x)*ob u b x=∑ P ∈ PP, dd a b P*(conj (u P.1 x)*u P.2 x) := by
  simp only [ob,map_sum,sum_mul_sum,PP,sum_product,dd,map_mul,Complex.conj_ofReal]; push_cast; /-> ⊢ ∑ i ∈ range NB, ∑ j ∈ range NB, ↑(CO (↑a % 10) i) * (starRingEnd ℂ) (u i x) * (↑(CO (↑b % 10) j) * u j x) = ∑ x_1 ∈ range NB, ∑ x_2 ∈ range NB, ↑(CO (↑a % 10) x_1) * ↑(CO (↑b % 10) x_2) * ((starRingEnd ℂ) (u x_1 x) * u x_2 x) -/ sr
lemma obi {u : ℕ → Space → ℂ} {w : Space → ℂ} {v : ℕ → ℕ → ℂ} (h : ∀ p<NB, ∀ q<NB, HI volume (fun x => conj (u p x)*u q x*w x) (v p q)) (a b) : HI volume (fun x => conj (ob u a x)*ob u b x*w x) (∑ P ∈ PP, dd a b P*v P.1 P.2) :=
  (HI.sum PP fun P m => (h _ (mR (mem_product.1 m).1) _ (mR (mem_product.1 m).2)).mul (dd a b P)).cg (fun x => by rw [obb,sum_mul]; sr) rfl
lemma dds (v : ℕ → ℕ → ℝ) : ∑ a, ∑ P ∈ PP, (dd a a P:ℂ)*v P.1 P.2=(∑ p ∈ range NB, ∑ q ∈ range NB, (PA p q+PB p q)*v p q:ℝ) := by
  norm_cast; rw [sum_comm,PP,sum_product]; sc p _h; sc q _h
  --> p : ℕ;  _h✝ : p ∈ range NB;  q : ℕ;  _h : q ∈ range NB
  --> ⊢ ∑ x, dd x x (p, q) * v (p, q).1 (p, q).2 = (PA p q + PB p q) * v p q
  simp [Fin.sum_univ_succ,dd,PA,PB,sum_range_succ]; ring
@[fun_prop] lemma zed : ContDiff ℝ (⊤:ℕ∞) ze := Complex.equivRealProdCLM.symm.contDiff.comp (f:=fun x:Space => (x 0,x 1)) (by fp)
@[fun_prop] lemma zeco : Continuous ze := zed.continuous
lemma prd (k p y) : HasDerivAt (fun t:ℝ => pr p (y+t•e3 k)) (dp k p y) 0 := by
  have a (t:ℝ) : ze (y+t•e3 k)=ze y+t•ze (e3 k) := by apply Complex.ext <;> simp [ze]
  simp only [pr,a,Ga]
  --> ⊢ HasDerivAt (fun t => (ze y + t • ze (e3 k)) ^ bl p * ↑(rexp (-be p * ‖y + t • e3 k - pt (bc p)‖ ^ 2))) (dp k p y) 0
  refine ((((((hasDerivAt_id' (0:ℝ)).smul_const (ze (e3 k))).const_add (ze y)).fun_pow (bl p)).fun_mul (((((hasDerivAt_id' (0:ℝ)).smul_const (e3 k)).const_add y).sub_const (pt (bc p))).norm_sq.const_mul (-be p)).exp.ofReal_comp)).congr_deriv ?_
  --> ⊢ ↑(bl p) * (ze y + 0 • ze (e3 k)) ^ (bl p - 1) * 1 • ze (e3 k) * ↑(rexp (-be p * ‖y + 0 • e3 k - pt (bc p)‖ ^ 2)) + (ze y + 0 • ze (e3 k)) ^ bl p * ↑(rexp (-be p * ‖y + 0 • e3 k - pt (bc p)‖ ^ 2) * (-be p * (2 * inner ℝ (y + 0 • e3 k - pt (bc p)) (1 • e3 k)))) = dp k p y
  simp [dp,Ga,e3,EuclideanSpace.inner_single_right]; ring
variable (F : Facts)
include F
lemma bF {p} (h : p<NB) : 0< be p ∧ bl p≤1 := F.2.2.2.2.1.1 p h
section
variable {p q r s : ℕ} (hp : p<NB) (hq : q<NB)
include hp hq
lemma bF2 : 0< be p+be q := add_pos (bF F hp).1 (bF F hq).1
lemma prr (x) : conj (pr p x)*pr q x=pk p q*(mon (bl p) (bl q) (ze x)*Ga (be p+be q) (pt (pz p q)) x) := by
  have := congrArg Complex.ofReal (Gpt (bF2 F hp hq) (bc p) (bc q) x); push_cast at this
  --> this : ↑(Ga (be p) (pt (bc p)) x) * ↑(Ga (be q) (pt (bc q)) x) = ↑(kk (be p) (bc p) (be q) (bc q)) * ↑(Ga (be p + be q) (pt (cc (be p) (bc p) (be q) (bc q))) x)
  simp only [pr,map_mul,map_pow,Complex.conj_ofReal,mon,pk,pz]; /-> ⊢ (starRingEnd ℂ) (ze x) ^ bl p * ↑(Ga (be p) (pt (bc p)) x) * (ze x ^ bl q * ↑(Ga (be q) (pt (bc q)) x)) = ↑(kk (be p) (bc p) (be q) (bc q)) * ((starRingEnd ℂ) (ze x) ^ bl p * ze x ^ bl q * ↑(Ga (be p + be q) (pt (cc (be p) (bc p) (be q) (bc q))) x)) -/ linear_combination conj (ze x)^bl p*ze x^bl q*this
lemma iS : HI volume (fun x => conj (pr p x)*pr q x*1) (SS p q:ℂ) := ((mom0 (bl p) (bl q) (pz p q) (bF2 F hp hq)).mul (pk p q)).cg (by simp [prr F hp hq]) (by simp [SS])
lemma iV : HI volume (fun x => conj (pr p x)*pr q x*(∑ a ∈ range 5, ZC a*gs 1 (‖x-pt (ZP a)‖^2):ℝ)) (VV p q:ℂ) := by
  refine (HI.sum (range 5) fun a _ => (HI.sum (range (gn 1)) fun j h => ((mom2 (bl p) (bl q) (add_pos_of_pos_of_nonneg (bF2 F hp hq) (F.1 1 (by omega) j (mR h)).2) (pz p q) (ZP a)).mul (pk p q)).mul (gc 1 j)).mul (ZC a)).cg (fun x => ?_) (by simp [VV])
  --> x : Space
  --> ⊢ … = ∑ i ∈ range 5, ↑(ZC i) * ∑ i_1 ∈ range (gn 1), ↑(gc 1 i_1) * (↑(pk p q) * (mon (bl p) (bl q) (ze x) * ↑(Ga (be p + be q) (pt (pz p q)) x * Ga (ga 1 i_1) (pt (ZP i)) x)))
  simp only [prr F hp hq,gs,Ga,Complex.ofReal_sum,Complex.ofReal_mul]; sm; /-> ⊢ ∑ x_1 ∈ range 5, ∑ i ∈ range (gn 1), ↑(pk p q) * (mon (bl p) (bl q) (ze x) * ↑(rexp (-(be p + be q) * ‖x - pt (pz p q)‖ ^ 2))) * (↑(ZC x_1) * (↑(gc 1 i) * ↑(rexp (-ga 1 i * ‖x - pt (ZP x_1)‖ ^ 2)))) = ∑ x_1 ∈ range 5, ∑ i ∈ range (gn 1), ↑(ZC x_1) * (↑(gc 1 i) * (↑(pk p q) * (mon (bl p) (bl q) (ze x) * (↑(rexp (-(be p + be q) * ‖x - pt (pz p q)‖ ^ 2)) * ↑(rexp (-ga 1 i * ‖x - pt (ZP x_1)‖ ^ 2)))))) -/ sr
lemma iT : HI volume (fun x => ∑ k, conj (dp k p x)*dp k q x) (TT p q:ℂ) := by
  have b := bF2 F hp hq
  --> b : 0 < be p + be q
  refine (((((mom0 0 0 (pz p q) b).mul (2*bl p*bl q)).add (((mom0 (bl p+1) (bl q+1) (pz p q) b).add (mom (bl p) (bl q) ((pz p q-bc p)*(pz p q-bc q)) (2*pz p q-bc p-bc q) 1 (pz p q) b)).mul (4*be p*be q))).sub ((mom0 (bl p) (bl q) (pz p q) b).mul (2*(be q*bl p+be p*bl q)))).mul (pk p q)).cg (fun x => ?_) (by simp only [TT]; push_cast; ring)
  --> x : Space  ⊢ (long)
  have e : Ga (be p+be q) (pt (pz p q)) x=Ga (be p) (pt (bc p)) x*Ga (be q) (pt (bc q)) x/pk p q := by rw [Gpt b]; /-> ⊢ Ga (be p + be q) (pt (pz p q)) x = kk (be p) (bc p) (be q) (bc q) * Ga (be p + be q) (pt (cc (be p) (bc p) (be q) (bc q))) x / pk p q -/ exact (mul_div_cancel_left₀ _ (exp_ne_zero _)).symm
  have n : (pk p q:ℂ)≠0 := Complex.ofReal_ne_zero.2 (exp_ne_zero _)
  rw [e]
  rcases Nat.le_one_iff_eq_zero_or_eq_one.1 (bF F hp).2 with a|a <;> rcases Nat.le_one_iff_eq_zero_or_eq_one.1 (bF F hq).2 with c|c <;>
  · simp [dp,mon,Fin.sum_univ_three,a,c,ze,e3,Complex.mk_eq_add_mul_I,pt,map_ofNat]; field_simp; ring_nf; simp only [Complex.I_sq,Complex.I_pow_four,Complex.I_pow_three]; ring
lemma iE (hr : r<NB) (hs : s<NB) : HI volume (fun x : Space×Space => conj (pr p x.1)*pr q x.1*(conj (pr r x.2)*pr s x.2)*gs 2 (‖x.1-x.2‖^2)) ((if bl p+bl r=bl q+bl s then ER p q r s else 0:ℝ):ℂ) := by
  have b := bF2 F hp hq; have d := bF2 F hr hs
  --> b : 0 < be p + be q;  d : 0 < be r + be s
  have A (l k c e) {a} (h : 0≤ a) : HI volume (fun x : Space×Space => mon l k (ze x.1)*Ga (be p+be q) (pt c) x.1*(mon (bl r) (bl s) (ze x.2)*(Ga a x.1 x.2*Ga (be r+be s) (pt e) x.2:ℝ))) (er l k (be p+be q) c (bl r) (bl s) (be r+be s) e a:ℂ) := by
    generalize be p+be q=B at *; generalize be r+be s=D at *
    --> B : ℝ;  b : 0 < B;  D : ℝ;  d : 0 < D
    --> ⊢ HI volume (fun x => mon l k (ze x.1) * ↑(Ga B (pt c) x.1) * (mon (bl r) (bl s) (ze x.2) * ↑(Ga a x.1 x.2 * Ga D (pt e) x.2))) ↑(er l k B c (bl r) (bl s) D e a)
    refine (fun i j => ⟨i,j i⟩ : ∀ {P Q:Prop}, P → (P → Q) → P∧Q) ?_ fun i => ?_
    --> ⊢ Integrable … volume
    · refine (((mom0 l k c b).pr (mom0 (bl r) (bl s) e d)).1.bdd_mul (f:=fun x => (Ga a x.1 x.2:ℂ)) (c:=1) (Continuous.aestronglyMeasurable (by unfold Ga; fp)) (.of_forall fun x => ?_)).congr (.of_forall fun x => by push_cast; /-> x : Space × Space  ⊢ ↑(Ga a x.1 x.2) * (… * (mon (bl r) (bl s) (ze x.2) * ↑(Ga D (pt e) x.2))) = mon l k (ze x.1) * ↑(Ga B (pt c) x.1) * (mon (bl r) (bl s) (ze x.2) * (↑(Ga a x.1 x.2) * ↑(Ga D (pt e) x.2))) -/ ring)
      --> x : Space × Space  ⊢ ‖↑(Ga a x.1 x.2)‖ ≤ 1
      rw [Complex.norm_real]; simp [Ga]; /-> ⊢ 0 ≤ a * ‖x.2 - x.1‖ ^ 2 -/ ps
    --> i : Integrable (fun x => mon l k (ze x.1) * ↑(Ga B (pt c) x.1) * (mon (bl r) (bl s) (ze x.2) * ↑(Ga a x.1 x.2 * Ga D (pt e) x.2))) volume
    --> ⊢ ∫ (x : Space × Space), … x = ↑(er l k B c (bl r) (bl s) D e a)
    rw [Measure.volume_eq_prod,integral_prod _ i]; simp only [integral_const_mul,(conv _ _ (.inr ⟨(bF F hr).2,(bF F hs).2⟩) (show 0< a+D by ps) e _).2]
    --> ⊢ ∫ (x : Space), mon l k (ze x) * ↑(Ga B (pt c) x) * (↑(gv (a + D)) * ↑(Ga (a * D / (a + D)) (pt e) x) * (↑(a / (a + D)) ^ (bl r + bl s) * mon (bl r) (bl s) (ze x) + if bl r * bl s = 1 then 1 / ↑(a + D) else 0)) = ↑(er l k B c (bl r) (bl s) D e a)
    have m (l k) := mom2 l k (show 0<B+a*D/(a+D) by ps) c e
    --> m : ∀ (l k : ℕ), HI volume (fun x => mon l k (ze x) * ↑(Ga B (pt c) x * Ga (a * D / (a + D)) (pt e) x)) ↑(kk B c (a * D / (a + D)) e * mo l k (B + a * D / (a + D)))
    refine (((((m (l+bl r) (k+bl s)).mul ((a/(a+D))^(bl r+bl s))).add ((m l k).mul (if bl r*bl s=1 then 1/(a+D) else 0))).mul (gv (a+D))).cg (fun x => ?_) ?_).2
    --> x : Space
    --> ⊢ … = ↑(gv (a + D)) * ((↑a / (↑a + ↑D)) ^ (bl r + bl s) * (mon (l + bl r) (k + bl s) (ze x) * ↑(Ga B (pt c) x * Ga (a * D / (a + D)) (pt e) x)) + (if bl r * bl s = 1 then 1 / (↑a + ↑D) else 0) * (mon l k (ze x) * ↑(Ga B (pt c) x * Ga (a * D / (a + D)) (pt e) x)))
    · simp only [mon]; push_cast; ring
    --> ⊢ ↑(er l k B c (bl r) (bl s) D e a) = ↑(gv (a + D)) * ((↑a / (↑a + ↑D)) ^ (bl r + bl s) * ↑(kk B c (a * D / (a + D)) e * mo (l + bl r) (k + bl s) (B + a * D / (a + D))) + (if bl r * bl s = 1 then 1 / (↑a + ↑D) else 0) * ↑(kk B c (a * D / (a + D)) e * mo l k (B + a * D / (a + D))))
    · simp only [er]; /-> ⊢ ↑(gv (a + D) * kk B c (a * D / (a + D)) e * ((a / (a + D)) ^ (bl r + bl s) * … + if bl r * bl s = 1 then mo l k (B + a * D / (a + D)) / (a + D) else 0)) = ↑(gv (a + D)) * ((↑a / (↑a + ↑D)) ^ (bl r + bl s) * ↑(kk B c (a * D / (a + D)) e * mo (l + bl r) (k + bl s) (B + a * D / (a + D))) + …) -/ split_ifs <;> push_cast <;> ring
  refine ((HI.sum (range (gn 2)) fun j h => (A (bl p) (bl q) (pz p q) (pz r s) (F.1 2 (by omega) j (mR h)).2).mul (gc 2 j)).mul (pk p q*pk r s)).cg (fun x => ?_) ?_
  --> x : Space × Space
  --> ⊢ … = ↑(pk p q) * ↑(pk r s) * ∑ i ∈ range (gn 2), ↑(gc 2 i) * (mon (bl p) (bl q) (ze x.1) * ↑(Ga (be p + be q) (pt (pz p q)) x.1) * (mon (bl r) (bl s) (ze x.2) * ↑(Ga (ga 2 i) x.1 x.2 * Ga (be r + be s) (pt (pz r s)) x.2)))
  · simp only [prr F hp hq,prr F hr hs,gs,Ga,norm_sub_rev x.1 x.2,Complex.ofReal_sum,Complex.ofReal_mul]; sm; sr
  --> ⊢ … = ↑(pk p q) * ↑(pk r s) * ∑ i ∈ range (gn 2), ↑(gc 2 i) * ↑(er (bl p) (bl q) (be p + be q) (pz p q) (bl r) (bl s) (be r + be s) (pz r s) (ga 2 i))
  rw [ite_eq_left_iff.2 fun n => ?_]; /-> ⊢ ↑(ER p q r s) = … -/ · simp [ER]
  --> n : ¬bl p + bl r = bl q + bl s  ⊢ 0 = ER p q r s
  have this (b a:ℝ) : (if bl r*bl s=1 then mo (bl p) (bl q) b/a else 0)=0 := by
    split_ifs with h; swap; /-> h : ¬bl r * bl s = 1  ⊢ 0 = 0 -/ rfl
    --> h : bl r * bl s = 1  ⊢ mo (bl p) (bl q) b / a = 0
    rw [mul_eq_one] at h; /-> h : bl r = 1 ∧ bl s = 1 -/ rw [mo,if_neg (by omega),zero_div]
  simp only [ER,er,this]; /-> ⊢ 0 = pk p q * pk r s * ∑ x ∈ range (gn 2), gc 2 x * (gv (ga 2 x + (be r + be s)) * kk (be p + be q) (pz p q) (ga 2 x * (be r + be s) / (ga 2 x + (be r + be s))) (pz r s) * ((ga 2 x / (ga 2 x + (be r + be s))) ^ (bl r + bl s) * mo (bl p + bl r) (bl q + bl s) (be p + be q + ga 2 x * (be r + be s) / (ga 2 x + (be r + be s))) + 0)) -/ simp [mo,n]
end
lemma GS {a b} (ha : a<10) (hb : b<10) : ∑ p ∈ range NB, ∑ q ∈ range NB, CO a p*CO b q*SS p q=if a=b then 1 else 0 := by
  let I (u v : ℕ → ℝ) := ∑ p ∈ range 10, ∑ q ∈ range 10, u p*v q*S0 p q
  have E (a b) : ∑ p ∈ range NB, ∑ q ∈ range NB, C1 a p*C1 b q*SS p q=I (T1 a) (T1 b) := by
    simp only [C1,sum_mul_sum]; simp only [I,S0,sum_mul,mul_sum]; rw [← sum3]; sc i _h; rw [← sum3]; /-> i : ℕ;  _h : i ∈ range 10  ⊢ ∑ i_1 ∈ range 10, ∑ j ∈ range NB, ∑ k ∈ range NB, T1 a i * C0 i j * (T1 b i_1 * C0 i_1 k) * SS j k = ∑ q ∈ range 10, ∑ x ∈ range NB, ∑ i_1 ∈ range NB, T1 a i * T1 b q * (C0 i x * C0 q i_1 * SS x i_1) -/ sr
  have S (a b) : I (T1 a) (T1 b)=I (T1 b) (T1 a) := by
    rw [← E,← E,sum_comm]; sc p _h; sc q _h
    --> p : ℕ;  _h✝ : p ∈ range NB;  q : ℕ;  _h : q ∈ range NB
    --> ⊢ C1 a q * C1 b p * SS q p = C1 b p * C1 a q * SS p q
    have : pk q p=pk p q := by unfold pk kk; /-> ⊢ rexp (-(be q * be p / (be q + be p)) * ((bc q - bc p) * (bc q - bc p))) = rexp (-(be p * be q / (be p + be q)) * ((bc p - bc q) * (bc p - bc q))) -/ ring_nf
    by_cases h : bl p=bl q
    --> h : bl p = bl q
    · simp only [SS,h,this,add_comm]; /-> ⊢ C1 a q * C1 b p * (pk p q * mo (bl q) (bl q) (be p + be q)) = C1 b p * C1 a q * (pk p q * mo (bl q) (bl q) (be p + be q)) -/ ring
    --> h : ¬bl p = bl q
    · simp [SS,mo,h,Ne.symm h]
  have P (a) (h : a<10) := (F.2.2.2.2.1.2 a h).1
  --> P : ∀ a < 10, 0 < CN a
  have O (a) : a<10 → ∀ b< a, I (T1 a) (T1 b)=0 := by
    induction a using Nat.strong_induction_on with | _ a H
    --> H : ∀ m < a, m < 10 → ∀ b < m, I (T1 m) (T1 b) = 0
    intro h b k
    --> hb : b✝ < 10;  h : a < 10;  k : b < a
    have e (p) : T1 a p=T0 a p-∑ j ∈ range a, I (T0 a) (T1 j)/I (T1 j) (T1 j)*T1 j p := by rw [T1]
    have l (c : ℕ → ℝ) (v) : I (fun p => T0 a p-∑ j ∈ range a, c j*T1 j p) v=I (T0 a) v-∑ j ∈ range a, c j*I (T1 j) v := by
      simp only [I,sub_mul,sum_sub_distrib,sum_mul,mul_sum]; rw [sum3 (range a)]; congr 1; /-> ⊢ ∑ x ∈ range 10, ∑ x_1 ∈ range 10, ∑ i ∈ range a, c i * T1 i x * v x_1 * S0 x x_1 = ∑ j ∈ range 10, ∑ k ∈ range 10, ∑ i ∈ range a, c i * (T1 i j * v k * S0 j k) -/ sr
    rw [funext e,l,sum_eq_single_of_mem b (mem_range.2 k),div_mul_cancel₀ _ (E b b ▸ (P b (by omega)).ne'),sub_self]
    --> ⊢ ∀ b_1 ∈ range a, b_1 ≠ b → I (T0 a) (T1 b_1) / I (T1 b_1) (T1 b_1) * I (T1 b_1) (T1 b) = 0
    intro j m n; have := mR m; rcases n.lt_or_gt with n|n
    --> j : ℕ;  m : j ∈ range a;  n✝ : j ≠ b;  this : j < a;  n : j < b
    --> ⊢ I (T0 a) (T1 j) / I (T1 j) (T1 j) * I (T1 j) (T1 b) = 0
    · rw [S j b,H b k (by omega) j n,mul_zero]
    --> j : ℕ;  m : j ∈ range a;  n✝ : j ≠ b;  this : j < a;  n : b < j
    --> ⊢ I (T0 a) (T1 j) / I (T1 j) (T1 j) * I (T1 j) (T1 b) = 0
    · rw [H j this (by omega) b n,mul_zero]
  trans I (T1 a) (T1 b)/(√(CN a)*√(CN b)); /-> ⊢ ∑ p ∈ range NB, ∑ q ∈ range NB, CO a p * CO b q * SS p q = I (T1 a) (T1 b) / (√(CN a) * √(CN b)) -/ · simp only [← E,CO]; sm; /-> ⊢ ∑ p ∈ range NB, ∑ q ∈ range NB, C1 a p / √(CN a) * (C1 b q / √(CN b)) * SS p q = ∑ x ∈ range NB, ∑ i ∈ range NB, C1 a x * C1 b i * SS x i / (√(CN a) * √(CN b)) -/ sr
  --> ⊢ I (T1 a) (T1 b) / (√(CN a) * √(CN b)) = if a = b then 1 else 0
  rcases lt_trichotomy a b with h|rfl|h
  --> h : a < b
  · simp [S a b,O b hb a h,h.ne]
  --> hb : a < 10  ⊢ I (T1 a) (T1 a) / (√(CN a) * √(CN a)) = if a = a then 1 else 0
  · rw [mul_self_sqrt (P a ha).le,← E,if_pos rfl]; /-> ⊢ (∑ p ∈ range NB, ∑ q ∈ range NB, C1 a p * C1 a q * SS p q) / CN a = 1 -/ exact div_self (P a ha).ne'
  --> h : b < a
  · simp [O a ha b h,h.ne']
lemma obON : ON (ob pr) := fun a b => by
  --> ⊢ Integrable (fun y => (starRingEnd ℂ) (ob pr a y) * ob pr b y) volume ∧ (Sa a b → ∫ (y : Space), (starRingEnd ℂ) (ob pr a y) * ob pr b y = if a = b then 1 else 0)
  have := obi (fun p h q k => iS F h k) a b; simp only [mul_one] at this
  --> this : HI volume (fun x => (starRingEnd ℂ) (ob (fun p => pr p) a x) * ob (fun p => pr p) b x) (∑ P ∈ PP, ↑(dd a b P) * ↑(SS P.1 P.2))
  refine ⟨this.1,fun s => this.2.trans ?_⟩
  --> s : Sa a b  ⊢ ∑ P ∈ PP, ↑(dd a b P) * ↑(SS P.1 P.2) = if a = b then 1 else 0
  have e := congrArg Complex.ofReal (GS F (a:=a%10) (b:=b%10) (by omega) (by omega))
  --> e : ↑(∑ p ∈ range NB, ∑ q ∈ range NB, CO (↑a % 10) p * CO (↑b % 10) q * SS p q) = ↑(if ↑a % 10 = ↑b % 10 then 1 else 0)
  simpa [PP,sum_product,dd,apply_ite Complex.ofReal,show a.val%10=b.val%10 ↔ a=b by unfold Sa at s; omega] using e
lemma SDr (t : ℝ) (x : Cf) : SD (ob pr) (rotateAboutZ t ∘ x)=(⟨cos t,sin t⟩:ℂ)^2*SD (ob pr) x := by
  have z (y) : ze (rotateAboutZ t y)=⟨cos t,sin t⟩*ze y := by apply Complex.ext <;> simp [ze,rotateAboutZ,add_comm]
  generalize (⟨cos t,sin t⟩:ℂ)=w at *
  --> w : ℂ;  z : ∀ (y : Space), ze (rotateAboutZ t y) = w * ze y
  --> ⊢ SD (ob pr) (rotateAboutZ t ∘ x) = w ^ 2 * SD (ob pr) x
  have g (b c y) : Ga b (pt c) (rotateAboutZ t y)=Ga b (pt c) y := by
    unfold Ga; congr 2; simp [nsq,pt,rotateAboutZ]; /-> ⊢ (cos t * y.ofLp 0 - sin t * y.ofLp 1) ^ 2 + (sin t * y.ofLp 0 + cos t * y.ofLp 1) ^ 2 = y.ofLp 0 ^ 2 + y.ofLp 1 ^ 2 -/ linear_combination (y 0^2+y 1^2)*sin_sq_add_cos_sq t
  have this (a y) : ob pr a (rotateAboutZ t y)=w^(if a.val%10=0 then 1 else 0)*ob pr a y := by
    simp only [ob,mul_sum,pr,g,z]; sc p h
    --> p : ℕ;  h : p ∈ range NB
    --> ⊢ ↑(CO (↑a % 10) p) * ((w * ze y) ^ bl p * ↑(Ga (be p) (pt (bc p)) y)) = (w ^ if ↑a % 10 = 0 then 1 else 0) * (↑(CO (↑a % 10) p) * (ze y ^ bl p * ↑(Ga (be p) (pt (bc p)) y)))
    rcases (F.2.2.2.2.1.2 (a%10) (by omega)).2 p (mR h) with e|e
    --> e : bl p = if ↑a % 10 = 0 then 1 else 0
    · rw [← e]; /-> ⊢ … = w ^ bl p * … -/ ring
    --> e : C1 (↑a % 10) p = 0
    · simp [CO,e]
  simp only [SD,Function.comp,this,prod_mul_distrib,prod_pow_eq_pow_sum,mul_sum]; sc σ _h
  --> σ : Pe;  _h : σ ∈ univ
  --> ⊢ ↑(sg σ) * ((w ^ ∑ i, if ↑(σ i) % 10 = 0 then 1 else 0) * ∏ x_1, ob pr (σ x_1) (x x_1)) = w ^ 2 * (↑(sg σ) * ∏ l, ob pr (σ l) (x l))
  rw [Equiv.sum_comp σ (fun a : Fin 19 => if a.val%10=0 then 1 else 0),show (∑ a : Fin 19, if a.val%10=0 then 1 else 0)=2 by decide]; /-> ⊢ ↑(sg σ) * (w ^ 2 * ∏ x_1, ob pr (σ x_1) (x x_1)) = w ^ 2 * (↑(sg σ) * ∏ l, ob pr (σ l) (x l)) -/ ring
lemma upper {B} (L : ∀ ψ, states.IsState ψ → B≤ states.energy ψ) : B≤0.500036*ET-EV+EE/2+ENN := by
  have O := obON F
  --> O : ON (ob pr)
  have nn (z:ℂ) : conj z*z=(z.re^2+z.im^2:ℝ) := by rw [mul_comm,Complex.mul_conj,Complex.normSq_apply,sq,sq]
  have dI (k p) (h : p<NB) : MemLp (dp k p) 2 := by
    have c : Continuous (dp k p) := by unfold dp Ga; /-> ⊢ Continuous fun x => (↑(bl p) * ze x ^ (bl p - 1) * ze (e3 k) - ↑(2 * be p * (x - pt (bc p)).ofLp k) * ze x ^ bl p) * ↑(rexp (-be p * ‖x - pt (bc p)‖ ^ 2)) -/ fp
    refine (memLp_two_iff_integrable_sq_norm c.aestronglyMeasurable).2 ((iT F h h).re.1.mono' (Continuous.aestronglyMeasurable (by fp)) (.of_forall fun x => ?_))
    --> x : Space  ⊢ ‖‖dp k p x‖ ^ 2‖ ≤ (∑ k, (starRingEnd ℂ) (dp k p x) * dp k p x).re
    simp only [Complex.conj_mul']; norm_cast; rw [norm_pow,norm_norm]; /-> ⊢ ‖dp k p x‖ ^ 2 ≤ ∑ i, ‖dp i p x‖ ^ 2 -/ exact single_le_sum (f:=fun k => ‖dp k p x‖^2) (fun _ _ => by ps) (mem_univ k)
  have dJ (k p) (h : p<NB) (q) (l : q<NB) : Integrable fun x => conj (dp k p x)*dp k q x := (dI k p h).star.integrable_mul (dI k q l)
  have dK (k) := obi (w:=fun _ => 1) fun p h q l => (HI.of (dJ k p h q l)).cg (fun _ => mul_one _) rfl
  --> dK : ∀ (k : Fin 3) (a b : Fin 19), HI volume (fun x => (starRingEnd ℂ) (ob (dp k) a x) * ob (dp k) b x * 1) (∑ P ∈ PP, ↑(dd a b P) * ∫ (x : Space), (starRingEnd ℂ) (dp k P.1 x) * dp k P.2 x)
  have t (i k) := SC1 _ _ O i _ fun a b => (dK k a b).1
  --> t : ∀ (i : Fin 19) (k : Fin 3), HI volume (fun x => (starRingEnd ℂ) (SlT (ob pr) (ob (dp k)) i x) * SlT (ob pr) (ob (dp k)) i x * 1) (∑ σ, ↑(sg σ) ^ 2 * ∫ (y : Space), (starRingEnd ℂ) (ob (dp k) (σ i) y) * ob (dp k) (σ i) y * 1)
  have T := (HI.sum univ fun i _ => .sum univ fun k _ => t i k).cg (b:=((NS*ET:ℝ):ℂ)) (fun _ => rfl) (by
    --> ⊢ ↑(NS * ET) = ∑ i, ∑ i_1, ∑ σ, ↑(sg σ) ^ 2 * ∫ (y : Space), (starRingEnd ℂ) (ob (dp i_1) (σ i) y) * ob (dp i_1) (σ i) y * 1
    rw [sum_comm]; simp only [fun k => NSs fun a => ∫ y, conj (ob (dp k) a y)*ob (dp k) a y*1]
    --> ⊢ ↑(NS * ET) = ∑ x, ↑NS * ∑ a, ∫ (y : Space), (starRingEnd ℂ) (ob (dp x) a y) * ob (dp x) a y * 1
    rw [← mul_sum,Complex.ofReal_mul,ET,← dds]; simp only [(dK _ _ _).2]; rw [sum3]; congr 1; sc a _h; sc P m
    --> a : Fin 19;  _h : a ∈ univ;  P : ℕ × ℕ;  m : P ∈ PP
    --> ⊢ ↑(dd a a P) * ↑(TT P.1 P.2) = ∑ i, ↑(dd a a P) * ∫ (x : Space), (starRingEnd ℂ) (dp i P.1 x) * dp i P.2 x
    have p := mR (mem_product.1 m).1; have q := mR (mem_product.1 m).2
    --> p : P.1 < NB;  q : P.2 < NB
    rw [← mul_sum,← (iT F p q).2,integral_finset_sum _ fun k _ => dJ k _ p _ q])
  --> T : HI volume (fun x => ∑ i, ∑ i_1, (starRingEnd ℂ) (SlT (ob pr) (ob (dp i_1)) i x) * SlT (ob pr) (ob (dp i_1)) i x * 1) ↑(NS * ET)
  have v := obi fun p h q l => iV F h l
  --> v : ∀ (a b : Fin 19), HI volume (fun x => (starRingEnd ℂ) (ob (fun p => pr p) a x) * ob (fun p => pr p) b x * ↑(∑ a ∈ range 5, ZC a * gs 1 (‖x - pt (ZP a)‖ ^ 2))) (∑ P ∈ PP, ↑(dd a b P) * ↑(VV P.1 P.2))
  have V := (HI.sum univ fun i _ => SC1 _ _ O i _ fun a b => (v a b).1).cg (b:=((NS*EV:ℝ):ℂ)) (fun _ => rfl) (by
    --> ⊢ ↑(NS * EV) = ∑ i, ∑ σ, ↑(sg σ) ^ 2 * ∫ (y : Space), (starRingEnd ℂ) (ob (fun p => pr p) (σ i) y) * ob (fun p => pr p) (σ i) y * ↑(∑ a ∈ range 5, ZC a * gs 1 (‖y - pt (ZP a)‖ ^ 2))
    simp only [(v _ _).2]; /-> ⊢ ↑(NS * EV) = ∑ x, ∑ x_1, ↑(sg x_1) ^ 2 * ∑ P ∈ PP, ↑(dd (x_1 x) (x_1 x) P) * ↑(VV P.1 P.2) -/ rw [NSs fun a => ∑ P ∈ PP, (dd a a P:ℂ)*VV P.1 P.2,dds,Complex.ofReal_mul,EV])
  --> V : HI volume (fun x => ∑ i, (starRingEnd ℂ) (SlT (ob pr) (ob fun p => pr p) i x) * SlT (ob pr) (ob fun p => pr p) i x * ↑(∑ a ∈ range 5, ZC a * gs 1 (‖x i - pt (ZP a)‖ ^ 2))) ↑(NS * EV)
  have N := (SC1 _ (ob pr) O 0 (fun _ => 1) fun a b => (O a b).1.mul_const 1).cg (b:=((NS:ℝ):ℂ)) (fun _ => rfl) (by simp only [mul_one,(O _ _).2 .rfl]; /-> ⊢ ↑NS = ∑ x, ↑(sg x) ^ 2 * if True then 1 else 0 -/ simp [NS])
  --> N : HI volume (fun x => (starRingEnd ℂ) (SlT (ob pr) (ob pr) 0 x) * SlT (ob pr) (ob pr) 0 x * 1) ↑NS
  let M (a b c d) : ℂ := ∑ P ∈ PP, ∑ Q ∈ PP, (dd a b P*dd c d Q:ℂ)*(if bl P.1+bl Q.1=bl P.2+bl Q.2 then ER P.1 P.2 Q.1 Q.2 else 0:ℝ)
  have E := (HI.sum univ fun i _ => .sum (univ.erase i) fun j n => SC2 _ (ob pr) O (ne_of_mem_erase n) (fun y z => gs 2 (‖y-z‖^2)) M fun a b c d =>
    (HI.sum PP fun P m => .sum PP fun Q n => (iE F (mR (mem_product.1 m).1) (mR (mem_product.1 m).2) (mR (mem_product.1 n).1) (mR (mem_product.1 n).2)).mul (dd a b P*dd c d Q)).cg (fun x => by rw [obb,obb,sum_mul_sum]; simp only [sum_mul]; sr) rfl).cg (b:=((NS*EE:ℝ):ℂ)) (fun _ => rfl) (by
    --> ⊢ ↑(NS * EE) = ∑ i, ∑ i_1 ∈ univ.erase i, ∑ σ, ↑(sg σ) ^ 2 * (M (σ i) (σ i) (σ i_1) (σ i_1) - if Sa (σ i) (σ i_1) then M (σ i) (σ i_1) (σ i_1) (σ i) else 0)
    let R (a c) := M a a c c-if Sa a c then M a c c a else 0
    trans ∑ i, ∑ σ, sg σ^2*∑ c, R (σ i) c
    --> ⊢ ↑(NS * EE) = ∑ i, ∑ σ, ↑(sg σ) ^ 2 * ∑ c, R (σ i) c
    · rw [NSs fun a => ∑ c, R a c,Complex.ofReal_mul]; congr 1
      --> ⊢ ↑EE = ∑ a, ∑ c, R a c
      have this (a c) : R a c=M a a c c-(if Sa a c then 1 else 0)*M a c c a := by rw [boole_mul]
      simp only [this,M,mul_sum,← sum_sub_distrib]; rw [← sum3,EE,PP,sum_product]; simp only [EQe,Complex.ofReal_sum]; sc p _h; sc q _h; rw [← sum3,sum_product]; sc r _h; sc s _h
      --> p : ℕ;  _h✝² : p ∈ range NB;  q : ℕ;  _h✝¹ : q ∈ range NB;  r : ℕ;  _h✝ : r ∈ range NB;  s : ℕ
      --> _h : s ∈ range NB
      --> ⊢ ↑(((PA p q + PB p q) * (PA r s + PB r s) - PA p s * PA r q - PB p s * PB r q) * if bl p + bl r = bl q + bl s then ER p q r s else 0) = ∑ j, ∑ k, (↑(dd j j (p, q)) * ↑(dd k k (r, s)) * ↑(if bl p + bl (r, s).1 = bl q + bl (r, s).2 then ER p q (r, s).1 (r, s).2 else 0) - (if Sa j k then 1 else 0) * (↑(dd j k (p, q)) * ↑(dd k j (r, s)) * ↑(if bl p + bl (r, s).1 = bl q + bl (r, s).2 then ER p q (r, s).1 (r, s).2 else 0)))
      simp only [← mul_assoc,← sub_mul,← sum_mul]; rw [Complex.ofReal_mul]; congr 1
      --> ⊢ ↑… = ∑ i, ∑ i_1, (↑(dd i i (p, q)) * ↑(dd i_1 i_1 (r, s)) - (if Sa i i_1 then 1 else 0) * ↑(dd i i_1 (p, q)) * ↑(dd i_1 i (r, s)))
      simp [Fin.sum_univ_succ,dd,PA,PB,sum_range_succ,Sa,-sum_sub_distrib]; ring
    --> ⊢ ∑ i, ∑ σ, ↑(sg σ) ^ 2 * ∑ c, R (σ i) c = …
    · sc i _h; rw [sum_comm]; sc σ _h; /-> i : Fin 19;  _h✝ : i ∈ univ;  σ : Pe;  _h : σ ∈ univ  ⊢ ↑(sg σ) ^ 2 * ∑ c, R (σ i) c = ∑ x ∈ univ.erase i, ↑(sg σ) ^ 2 * (M (σ i) (σ i) (σ x) (σ x) - if Sa (σ i) (σ x) then M (σ i) (σ x) (σ x) (σ i) else 0) -/ rw [← mul_sum,sum_erase _ (by simp [Sa]),← Equiv.sum_comp σ])
  --> E : HI volume (fun x => ∑ i, ∑ i_1 ∈ univ.erase i, (starRingEnd ℂ) (SlT (ob pr) (ob pr) i x) * SlT (ob pr) (ob pr) i x * ↑(gs 2 (‖x i - x i_1‖ ^ 2))) ↑(NS * EE)
  have Q := ((((T.mul (0.500036:ℝ)).sub V).add (E.mul (1/2:ℝ))).add (N.mul (ENN-B:ℝ))).re
  have N' := N.re.1; have t' (i k) := (t i k).re.1
  --> N' : Integrable (fun x => ((starRingEnd ℂ) (SlT (ob pr) (ob pr) 0 x) * SlT (ob pr) (ob pr) 0 x * 1).re) volume
  --> t' : ∀ (i : Fin 19) (k : Fin 3), Integrable (fun x => ((starRingEnd ℂ) (SlT (ob pr) (ob (dp k)) i x) * SlT (ob pr) (ob (dp k)) i x * 1).re) volume
  simp only [STf,nn,mul_one,← Complex.ofReal_mul,← Complex.ofReal_sum,← Complex.ofReal_add,← Complex.ofReal_sub,Complex.ofReal_re] at Q N' t'
  --> N' : Integrable (fun x => (SD (ob pr) x).re ^ 2 + (SD (ob pr) x).im ^ 2) volume
  --> t' : ∀ (i : Fin 19) (k : Fin 3), Integrable (fun x => (SlT (ob pr) (ob (dp k)) i x).re ^ 2 + (SlT (ob pr) (ob (dp k)) i x).im ^ 2) volume
  clear T V E N t v dK
  have cd : ContDiff ℝ (⊤:ℕ∞) (SD (ob pr)) := by
    have this (p) : ContDiff ℝ (⊤:ℕ∞) (pr p) := (zed.pow _).mul (Complex.ofRealCLM.contDiff.comp (contDiff_const.mul (ContDiff.norm_sq ℝ (by fp))).exp)
    unfold SD ob; /-> ⊢ ContDiff ℝ ↑⊤ fun x => ∑ σ, ↑(sg σ) * ∏ l, ∑ p ∈ range NB, ↑(CO (↑(σ l) % 10) p) * pr p (x l) -/ fp
  have K (l : ℂ →L[ℝ] ℝ) (b : ∀ z, l z^2≤ z.re^2+z.im^2) : ∃ v, 0≤ v ∧ HI volume (fun x => 0.500036*∑ i, ∑ k, l (SlT (ob pr) (ob (dp k)) i x)^2+(Wp x-B)*l (SD (ob pr) x)^2) v := by
    have c : ContDiff ℝ (⊤:ℕ∞) fun x => l (SD (ob pr) x) := l.contDiff.comp cd
    have D (i k x) : Dv (fun x => l (SD (ob pr) x)) i k x=l (SlT (ob pr) (ob (dp k)) i x) :=
      HasDerivAt.unique ((c.differentiable (by simp) x).hasFDerivAt.hasLineDerivAt _) (l.hasFDerivAt.comp_hasDerivAt _ (SDl (ob pr) (ob (dp k)) (e3 k) (fun a y => HasDerivAt.fun_sum fun p _ => (prd k p y).const_mul _) i x))
    have := cut F L c ⟨fun i j n s x => by simp only [SDp _ n s,map_neg],fun j h x => by
      --> j : Fin 19;  h : 10 ≤ ↑j;  x : Fin 19 → Space
      --> ⊢ (fun x => l (SD (ob pr) x)) x = ∑ i with ↑i < 10, (fun x => l (SD (ob pr) x)) (x ∘ ⇑(Equiv.swap i j))
      rw [← map_sum,← SDf _ (fun b => ⟨⟨b%10,by omega⟩,by simp; omega,by ext; simp [ob]⟩) j h],fun t x => by
      --> t : ℝ;  x : Fin 19 → Space
      --> ⊢ (fun x => l (SD (ob pr) x)) (rotateAboutZ t ∘ x) + (fun x => l (SD (ob pr) x)) (rotateAboutZ (-t) ∘ x) = 2 * cos (↑2 * t) * (fun x => l (SD (ob pr) x)) x
      beta_reduce; rw [← map_add,← smul_eq_mul,← map_smul,SDr F,SDr F,← add_mul,Complex.real_smul,Nat.cast_ofNat,cos_two_mul']; congr 2
      --> ⊢ { re := cos t, im := sin t } ^ 2 + { re := cos (-t), im := sin (-t) } ^ 2 = ↑(2 * (cos t ^ 2 - sin t ^ 2))
      apply Complex.ext <;> simp only [Complex.ofReal_re,Complex.ofReal_im] <;> simp [sq] <;> ring⟩
      (N'.mono' (c.continuous.pow 2).aestronglyMeasurable (.of_forall fun x => by simpa using b _))
      fun i k => (t' i k).mono' ((measurable_fderiv_apply_const ℝ _ _).pow_const 2).aestronglyMeasurable (.of_forall fun x => by simpa [D] using b _)
    --> this : Integrable (Qd B fun x => l (SD (ob pr) x)) volume ∧ 0 ≤ ∫ (x : Cf), Qd B (fun x => l (SD (ob pr) x)) x
    exact ⟨_,this.2,(HI.of this.1).cg (fun x => by simp only [Qd,D]) rfl⟩
  obtain ⟨a,a0,a1⟩ := K Complex.reCLM (by simp [sq_nonneg]); obtain ⟨b,b0,b1⟩ := K Complex.imCLM (by simp [sq_nonneg])
  --> a : ℝ;  a0 : 0 ≤ a
  --> a1 : HI volume (fun x => 0.500036 * ∑ i, ∑ k, Complex.reCLM (SlT (ob pr) (ob (dp k)) i x) ^ 2 + (Wp x - B) * Complex.reCLM (SD (ob pr) x) ^ 2) a
  --> b : ℝ;  b0 : 0 ≤ b
  --> b1 : HI volume (fun x => 0.500036 * ∑ i, ∑ k, Complex.imCLM (SlT (ob pr) (ob (dp k)) i x) ^ 2 + (Wp x - B) * Complex.imCLM (SD (ob pr) x) ^ 2) b
  have := (a1.add b1).le Q fun x => le_of_eq (by
    --> x : Cf  ⊢ (long)
    simp only [Wp,Complex.reCLM_apply,Complex.imCLM_apply,sum_add_distrib,sum_sub_distrib,← mul_sum]; ring)
  --> this : a + b ≤ 0.500036 * (NS * ET) - NS * EV + 1 / 2 * (NS * EE) + (ENN - B) * NS
  exact le_of_mul_le_mul_left (by linarith) NSp
end
noncomputable section
open MeasureTheory Finset Numerics Real
lemma NR1 (F : Facts) : 1<NR := F.2.2.2.2.2.2.2.2.1.1
abbrev Hs (i j) := rps i j< rcn i
def Lq (m i j : ℕ) := if j=i then LB m (rpt i+rcn i) else if Hs i j then LB m (rpt i+rps i j) else 0
lemma chunk (n w q) (f : ℕ → ℝ) : ∑ a ∈ range q, ∑ t ∈ range (min w (n-w*a)), f (w*a+t)=∑ t ∈ range (min n (w*q)), f t := by
  induction' q with q I; /-> ⊢ ∑ a ∈ range 0, ∑ t ∈ range (min w (n - w * a)), f (w * a + t) = ∑ t ∈ range (min n (w * 0)), f t -/ simp
  --> I : ∑ a ∈ range q, ∑ t ∈ range (min w (n - w * a)), f (w * a + t) = ∑ t ∈ range (min n (w * q)), f t
  --> ⊢ ∑ a ∈ range (q + 1), ∑ t ∈ range (min w (n - w * a)), f (w * a + t) = ∑ t ∈ range (min n (w * (q + 1))), f t
  rw [sum_range_succ,I,Nat.mul_succ]; by_cases h : n≤ w*q
  --> h : n ≤ w * q
  --> ⊢ ∑ t ∈ range (min n (w * q)), f t + ∑ t ∈ range (min w (n - w * q)), f (w * q + t) = ∑ t ∈ range (min n (w * q + w)), f t
  · simp [h,show n≤ w*q+w by omega]
  --> h : ¬n ≤ w * q
  --> ⊢ ∑ t ∈ range (min n (w * q)), f t + ∑ t ∈ range (min w (n - w * q)), f (w * q + t) = ∑ t ∈ range (min n (w * q + w)), f t
  rw [min_eq_right (not_le.1 h).le,← sum_range_add]; congr 2; /-> ⊢ w * q + min w (n - w * q) = min n (w * q + w) -/ omega
lemma Hse {i j} (h : Hs i j) : rix (rpt i+rps i j)=j := by
  simp only [Hs,rps] at *; /-> h : (if rix (rpt i + bsr 12 0 i j 2048) = j then bsr 12 0 i j 2048 else rcn i) < rcn i  ⊢ rix (rpt i + if rix (rpt i + bsr 12 0 i j 2048) = j then bsr 12 0 i j 2048 else rcn i) = j -/ split_ifs at * <;> omega
structure SpF (i : ℕ) : Prop where
  p : ∀ m<6, 0<LB m (rpt i+rcn i)
  u : pmu i<NC
  v : pmv i<NC
  uv : pmu (pmv i)=i
  vu : pmv (pmu i)=i
  d : rix (rpt i+rcn i)=i
  w : rcn i≤ cw i*cq i
  r : NC≤ i+1 ∨ 0< adj i (i+1) ∨ cr i=0
  z : NC≤ i+NR ∨ 0< adj i (i+NR)
  s : ∀ t< rcn i+1, rro (rpt i+t)=i ∧ ∀ u< t, rix (rpt i+u)< rix (rpt i+t)
  t : ∀ t< rcn i, ∀ j, rix (rpt i+t)=j → rps i j=t ∧ rpt j+rcn j< rpt i ∧ j< rpa j ∧ (rpa j=i ∨ Hs i (rpa j))
lemma spF (F : Facts) {i} (h : i<NC) : SpF i := by
  obtain ⟨a,b,c,d,e,f,g,j,k,l,m⟩ := F.2.2.2.2.2.2.2.2.2.2.2.1 i h
  --> a : ∀ m < 6, 0 < LB m (rpt i + rcn i);  b : pmu i < NC;  c : pmv i < NC;  d : pmu (pmv i) = i
  --> e : pmv (pmu i) = i;  f : rix (rpt i + rcn i) = i;  g : rcn i ≤ cw i * cq i
  --> j : NC ≤ i + 1 ∨ 0 < adj i (i + 1) ∨ cr i = 0;  k : NC ≤ i + NR ∨ 0 < adj i (i + NR)
  --> l : ∀ t < rcn i + 1, rro (rpt i + t) = i ∧ ∀ u < t, rix (rpt i + u) < rix (rpt i + t)
  --> m : ∀ t < rcn i, rps i (rix (rpt i + t)) = t ∧ rpt (rix (rpt i + t)) + rcn (rix (rpt i + t)) < rpt i ∧ rix (rpt i + t) < Numerics.rpa (rix (rpt i + t)) ∧ (Numerics.rpa (rix (rpt i + t)) = i ∨ rps i (Numerics.rpa (rix (rpt i + t))) < rcn i)
  exact ⟨a,b,c,d,e,f,g,j,k,l,fun t o j e => e ▸ m t o⟩
lemma Hsl (F : Facts) {i j} (a : i<NC) (h : Hs i j) : j< i := by
  have := ((spF F a).s (rcn i) (by omega)).2 _ h; /-> this : rix (rpt i + rps i j) < rix (rpt i + rcn i) -/ rwa [Hse h,(spF F a).d] at this
lemma Hsc (F : Facts) {i j k} (a : i<NC) (l : j< i) (h : Hs i k) (g : Hs j k) : Hs i j := by
  have b := l.trans a
  --> b : j < NC
  induction' e : j-k using Nat.strong_induction_on with n I generalizing k
  --> n : ℕ;  I : ∀ m < n, ∀ {k : ℕ}, Hs i k → Hs j k → j - k = m → Hs i j;  e : j - k = n
  obtain ⟨-,-,x,y⟩ := (spF F a).t _ h _ (Hse h)
  --> x : k < Numerics.rpa k;  y : Numerics.rpa k = i ∨ Hs i (Numerics.rpa k)
  obtain ⟨-,-,-,z|z⟩ := (spF F b).t _ g _ (Hse g)
  --> z : Numerics.rpa k = j
  · rw [z] at y; /-> y : j = i ∨ Hs i j -/ exact y.resolve_left l.ne
  --> z : Hs j (Numerics.rpa k)
  have := Hsl F b z; /-> this : Numerics.rpa k < j -/ exact I (j-rpa k) (by omega) (y.resolve_left (by omega)) z rfl
lemma Ltr (F : Facts) (m) {i} (h : i<NC) (f : ℕ → ℝ) : ∑ j ∈ range NC, Lq m i j*f j=∑ t ∈ range (rcn i), LB m (rpt i+t)*f (rix (rpt i+t))+LB m (rpt i+rcn i)*f i := by
  rw [← sum_erase_add _ _ (mem_range.2 h)]; congr 1; swap; /-> ⊢ Lq m i i * f i = LB m (rpt i + rcn i) * f i -/ simp [Lq]
  --> ⊢ ∑ x ∈ (range NC).erase i, Lq m i x * f x = ∑ t ∈ range (rcn i), LB m (rpt i + t) * f (rix (rpt i + t))
  have e (t o) := ((spF F h).t t o _ rfl).1
  --> e : ∀ t < rcn i, rps i (rix (rpt i + t)) = t
  have H (t) (o : t< rcn i) : Hs i (rix (rpt i+t)) := by rwa [Hs,e t o]
  symm; apply sum_of_injOn (fun t => rix (rpt i+t))
  --> ⊢ Set.InjOn (fun t => rix (rpt i + t)) ↑(range (rcn i))
  · intro s a t b c; rw [← e s (mR a),← e t (mR b)]; /-> s : ℕ;  a : s ∈ ↑(range (rcn i));  t : ℕ;  b : t ∈ ↑(range (rcn i));  c : (fun t => rix (rpt i + t)) s = (fun t => rix (rpt i + t)) t  ⊢ rps i (rix (rpt i + s)) = rps i (rix (rpt i + t)) -/ exact congrArg _ c
  --> ⊢ Set.MapsTo (fun t => rix (rpt i + t)) ↑(range (rcn i)) ↑((range NC).erase i)
  · intro t o; have := Hsl F h (H t (mR o)); simp; /-> t : ℕ;  o : t ∈ ↑(range (rcn i));  this : rix (rpt i + t) < i  ⊢ rix (rpt i + t) < NC ∧ ¬rix (rpt i + t) = i -/ omega
  --> ⊢ ∀ i_1 ∈ (range NC).erase i, i_1 ∉ (fun t => rix (rpt i + t)) '' ↑(range (rcn i)) → Lq m i i_1 * f i_1 = 0
  · intro j a b; /-> j : ℕ;  a : j ∈ (range NC).erase i;  b : j ∉ (fun t => rix (rpt i + t)) '' ↑(range (rcn i))  ⊢ Lq m i j * f j = 0 -/ rw [Lq,if_neg (mem_erase.1 a).1,if_neg fun k => b ⟨_,mem_range.2 k,Hse k⟩,zero_mul]
  --> ⊢ ∀ i_1 ∈ range (rcn i), LB m (rpt i + i_1) * f (rix (rpt i + i_1)) = Lq m i (rix (rpt i + i_1)) * f (rix (rpt i + i_1))
  intro t o; have := H t (mR o); /-> t : ℕ;  o : t ∈ range (rcn i);  this : Hs i (rix (rpt i + t))  ⊢ LB m (rpt i + t) * f (rix (rpt i + t)) = Lq m i (rix (rpt i + t)) * f (rix (rpt i + t)) -/ rw [Lq,if_neg (Hsl F h this).ne,if_pos this,e t (mR o)]
lemma LLq (F : Facts) {m} (h : m<6) (i j) (a : i<NC) (b : j<NC) : ∑ k ∈ range NC, Lq m j k*Lq m i k=AF m (pmu i) (pmu j) := by
  wlog l : j≤ i generalizing i j
  --> this : ∀ (i j : ℕ), i < NC → j < NC → j ≤ i → ∑ k ∈ range NC, Lq m j k * Lq m i k = AF m (pmu i) (pmu j)
  --> l : ¬j ≤ i
  · have := this j i b a (by omega); simp only [mul_comm (Lq m j _),this,AF]; /-> this : ∑ k ∈ range NC, Lq m i k * Lq m j k = AF m (pmu j) (pmu i)  ⊢ (if pmu j = pmu i then AD m (pmu j) else 0) + AO (pmu j) (pmu i) + AO (pmu i) (pmu j) = (if pmu i = pmu j then AD m (pmu i) else 0) + AO (pmu i) (pmu j) + AO (pmu j) (pmu i) -/ grind
  --> l : j ≤ i
  have I := spF F a; have J := spF F b
  --> I : SpF i;  J : SpF j
  have e (t o) := (J.t t o _ rfl).1
  --> e : ∀ t < rcn j, rps j (rix (rpt j + t)) = t
  have H (t) (o : t< rcn j) : Hs j (rix (rpt j+t)) := by rwa [Hs,e t o]
  rw [Ltr F m b]
  --> ⊢ ∑ t ∈ range (rcn j), LB m (rpt j + t) * Lq m i (rix (rpt j + t)) + LB m (rpt j + rcn j) * Lq m i j = AF m (pmu i) (pmu j)
  have K (t) (o : t< rcn i+1) (x : rix (rpt i+t)=j) (y : rpt j+rcn j≤ rpt i+t) : LB m (rpt i+t)=(fun s => if rpt j+rcn j< rpt i+t then s/LB m (rpt j+rcn j) else √s) (AF m (pmu i) (pmu j)-∑ u ∈ range (rcn j), LB m (rpt j+u)*Lq m i (rix (rpt j+u))) := by
    have : ∑ u ∈ range (rcn j), LB m (rpt j+u)*Lq m i (rix (rpt j+u))=∑ u ∈ range (rcn j), if rpt j+u< rpt i+t ∧ rpt i+rps i (rix (rpt j+u))< rpt i+t then LB m (rpt j+u)*LB m (rpt i+rps i (rix (rpt j+u))) else 0 := by
      sc u n; have n := mR n; have v := Hsl F b (H u n); rw [Lq,if_neg (by omega)]
      --> u : ℕ;  n✝ : u ∈ range (rcn j);  n : u < rcn j;  v : rix (rpt j + u) < j
      --> ⊢ (LB m (rpt j + u) * if Hs i (rix (rpt j + u)) then … else 0) = if rpt j + u < rpt i + t ∧ rpt i + rps i (rix (rpt j + u)) < rpt i + t then LB m (rpt j + u) * LB m (rpt i + rps i (rix (rpt j + u))) else 0
      by_cases k : Hs i (rix (rpt j+u))
      --> k : Hs i (rix (rpt j + u))
      · have z := Hse k; have w := (I.s _ (Nat.lt_succ_of_lt k)).2 t
        --> z : rix (rpt i + rps i (rix (rpt j + u))) = rix (rpt j + u)
        --> w : t < rps i (rix (rpt j + u)) → rix (rpt i + t) < rix (rpt i + rps i (rix (rpt j + u)))
        rw [if_pos k,if_pos ⟨by omega,by grind⟩]
      --> k : ¬Hs i (rix (rpt j + u))
      rw [if_neg k,if_neg (by unfold Hs at k; omega),mul_zero]
    have c := chunk (rcn j) (cw j) (cq j) fun u => if rpt j+u< rpt i+t ∧ rpt i+rps i (rix (rpt j+u))< rpt i+t then LB m (rpt j+u)*LB m (rpt i+rps i (rix (rpt j+u))) else 0
    rw [min_eq_left J.w] at c
    rw [this,← c,LB.eq_def m (rpt i+t)]; subst x; simp [(I.s t o).1,Finset.sum_range]
  by_cases d : j=i
  --> d : j = i
  · subst d; have k := K _ (by omega) I.d le_rfl; have p := I.p m h; simp only [lt_irrefl,if_false] at k
    --> a : j < NC;  l : j ≤ j;  I : SpF j
    --> K : ∀ t < rcn j + 1, rix (rpt j + t) = j → rpt j + rcn j ≤ rpt j + t → LB m (rpt j + t) = (fun s => if rpt j + rcn j < rpt j + t then s / LB m (rpt j + rcn j) else √s) (AF m (pmu j) (pmu j) - ∑ u ∈ range (rcn j), LB m (rpt j + u) * Lq m j (rix (rpt j + u)))
    --> p : 0 < LB m (rpt j + rcn j)
    --> k : LB m (rpt j + rcn j) = √(AF m (pmu j) (pmu j) - ∑ u ∈ range (rcn j), LB m (rpt j + u) * Lq m j (rix (rpt j + u)))
    --> ⊢ ∑ t ∈ range (rcn j), LB m (rpt j + t) * Lq m j (rix (rpt j + t)) + LB m (rpt j + rcn j) * Lq m j j = AF m (pmu j) (pmu j)
    rw [show Lq m j j=LB m (rpt j+rcn j) from if_pos rfl]; rw [k] at p ⊢; rw [Real.mul_self_sqrt (Real.sqrt_pos.1 p).le]; /-> p : 0 < √(AF m (pmu j) (pmu j) - ∑ u ∈ range (rcn j), LB m (rpt j + u) * Lq m j (rix (rpt j + u)))  ⊢ … + (AF m (pmu j) (pmu j) - ∑ u ∈ range (rcn j), LB m (rpt j + u) * Lq m j (rix (rpt j + u))) = AF m (pmu j) (pmu j) -/ ring
  --> d : ¬j = i
  by_cases g : Hs i j
  --> g : Hs i j
  · have y := (I.t _ g _ (Hse g)).2.1; have k := K _ (Nat.lt_succ_of_lt g) (Hse g) (by omega)
    --> y : rpt j + rcn j < rpt i
    --> k : LB m (rpt i + rps i j) = (fun s => if rpt j + rcn j < rpt i + rps i j then s / LB m (rpt j + rcn j) else √s) (AF m (pmu i) (pmu j) - ∑ u ∈ range (rcn j), LB m (rpt j + u) * Lq m i (rix (rpt j + u)))
    beta_reduce at k; rw [if_pos (by omega)] at k; rw [Lq,if_neg d,if_pos g,k,mul_div_cancel₀ _ (J.p m h).ne']; /-> k : LB m (rpt i + rps i j) = … / LB m (rpt j + rcn j)  ⊢ … + (AF m (pmu i) (pmu j) - ∑ u ∈ range (rcn j), LB m (rpt j + u) * Lq m i (rix (rpt j + u))) = AF m (pmu i) (pmu j) -/ ring
  --> g : ¬Hs i j
  rw [Lq,if_neg d,if_neg g,sum_eq_zero]
  --> ⊢ 0 + LB m (rpt j + rcn j) * 0 = AF m (pmu i) (pmu j)
  · have n : ¬Hs j i := fun k => by have := Hsl F b k; /-> k : Hs j i;  this : i < j  ⊢ False -/ omega
    have x : adj (pmu i) (pmu j)=0 ∧ adj (pmu j) (pmu i)=0 := by simp only [adj,I.vu,J.vu]; unfold Hs at n g; /-> g : ¬rps i j < rcn i;  n : ¬rps j i < rcn j  ⊢ rcn i - rps i j + (rcn j - rps j i) = 0 ∧ rcn j - rps j i + (rcn i - rps i j) = 0 -/ omega
    have z (c d) (o : c<NC) (p : d<NC) (q : adj d c=0) : AO c d=0 := by
      have r := (spF F p).r; have z := (spF F p).z; unfold AO; clear * - r z o q; /-> r : NC ≤ d + 1 ∨ 0 < adj d (d + 1) ∨ cr d = 0;  z : NC ≤ d + NR ∨ 0 < adj d (d + NR)  ⊢ ((-if c = d + 1 then cr d else 0) - if c = d + NR then cz d else 0) = 0 -/ grind
    rw [AF,z _ _ I.u J.u x.2,z _ _ J.u I.u x.1,if_neg fun k => d (by rw [← I.vu,k,J.vu])]; /-> ⊢ 0 + LB m (rpt j + rcn j) * 0 = 0 + 0 + 0 -/ simp
  --> ⊢ ∀ x ∈ range (rcn j), LB m (rpt j + x) * Lq m i (rix (rpt j + x)) = 0
  intro u n; have v := Hsl F b (H u (mR n)); /-> u : ℕ;  n : u ∈ range (rcn j);  v : rix (rpt j + u) < j  ⊢ LB m (rpt j + u) * Lq m i (rix (rpt j + u)) = 0 -/ rw [Lq,if_neg (by omega),if_neg fun k => g (Hsc F a (by omega) k (H u (mR n))),mul_zero]
def Lm (m i j : ℕ) := Lq m (pmv i) j
lemma LLt (F : Facts) {m} (h : m<6) (i j) (a : i<NC) (b : j<NC) : ∑ k ∈ range NC, Lm m j k*Lm m i k=(if i=j then AD m i else 0)+AO i j+AO j i := by
  unfold Lm; /-> ⊢ ∑ k ∈ range NC, Lq m (pmv j) k * Lq m (pmv i) k = (if i = j then AD m i else 0) + AO i j + AO j i -/ rw [LLq F h _ _ (spF F a).v (spF F b).v,(spF F a).uv,(spF F b).uv,AF]
lemma LY (F : Facts) {m r i} (h : m<6) (k : rm r=m) (a : i<NC) : ∑ j ∈ range NC, Lm m i j*YY r j=LW r i := by
  have b := (spF F a).v; have e := (spF F a).uv; unfold Lm; generalize pmv i=j at b e; subst e k; have J := spF F b
  --> j : ℕ;  b : j < NC;  a : pmu j < NC;  h : rm r < 6;  J : SpF j
  --> ⊢ ∑ j_1 ∈ range NC, Lq (rm r) j j_1 * YY r j_1 = LW r (pmu j)
  have c := chunk (rcn j) (cw j) (cq j) fun t => if rix (rpt j+t)< j then LB (rm r) (rpt j+t)*YY r (rix (rpt j+t)) else 0
  --> c : (∑ a ∈ range (cq j), ∑ t ∈ range (min (cw j) (rcn j - cw j * a)), if rix (rpt j + (cw j * a + t)) < j then LB (rm r) (rpt j + (cw j * a + t)) * YY r (rix (rpt j + (cw j * a + t))) else 0) = ∑ t ∈ range (min (rcn j) (cw j * cq j)), if rix (rpt j + t) < j then LB (rm r) (rpt j + t) * YY r (rix (rpt j + t)) else 0
  rw [min_eq_left J.w,sum_ite_of_true (s:=range (rcn j)) fun t o => ((J.s _ (Nat.lt_succ_self _)).2 t (mR o)).trans_eq J.d] at c
  --> c : … = ∑ x ∈ range (rcn j), LB (rm r) (rpt j + x) * YY r (rix (rpt j + x))
  rw [Ltr F _ b,← c,YY.eq_def r j]; simp only []; rw [mul_div_cancel₀ _ (J.p _ h).ne']; /-> ⊢ (∑ a ∈ range (cq j), ∑ t ∈ range (min (cw j) (rcn j - cw j * a)), if rix (rpt j + (cw j * a + t)) < j then LB (rm r) (rpt j + (cw j * a + t)) * YY r (rix (rpt j + (cw j * a + t))) else 0) + (LW r (pmu j) - ∑ a ∈ range (cq j), ∑ t ∈ range (min (cw j) (rcn j - cw j * a)), if rix (rpt j + (cw j * a + t)) < j then LB (rm r) (rpt j + (cw j * a + t)) * YY r (rix (rpt j + (cw j * a + t))) else 0) = LW r (pmu j) -/ simp [Finset.sum_range]
lemma shf (N d : ℕ) (g : ℕ → ℝ) : ∑ c ∈ range N, (if d≤ c then g c else 0)=∑ c ∈ range N, if c+d<N then g (c+d) else 0 := by
  simp only [← sum_filter]; symm; /-> ⊢ ∑ a ∈ range N with a + d < N, g (a + d) = ∑ a ∈ range N with d ≤ a, g a -/ apply sum_nbij' (·+d) (·-d) <;> simp <;> omega
def chn (d : ℕ) (w x : ℕ → ℝ) := ∑ c ∈ range NC, if c+d<NC then w c*(x c-x (c+d))^2 else 0
lemma chne (d w x) : chn d w x=∑ c ∈ range NC, x c*x c*((if c+d<NC then w c else 0)+(if d≤ c then w (c-d) else 0))-2*∑ j ∈ range NC, ∑ i ∈ range NC, x j*x i*(if i=j+d then w j else 0) := by
  simp only [mul_add,sum_add_distrib,mul_ite,mul_zero,shf,sum_ite_eq',mem_range,chn,Nat.add_sub_cancel]; sm; sc c _h; /-> c : ℕ;  _h : c ∈ range NC  ⊢ (if c + d < NC then w c * (x c - x (c + d)) ^ 2 else 0) = ((if c + d < NC then x c * x c * w c else 0) + if c + d < NC then x (c + d) * x (c + d) * w c else 0) - 2 * if c + d < NC then x c * x (c + d) * w c else 0 -/ split_ifs <;> ring
def Q0 (m) (x : ℕ → ℝ) := ∑ c ∈ range NC, DD m c*x c^2+chn 1 cr x+chn NR cz x
lemma Q0e (F : Facts) {m} (h : m<6) (x : ℕ → ℝ) : ∑ k ∈ range NC, (∑ i ∈ range NC, x i*Lm m i k)^2=Q0 m x+∑ j ∈ range (NQ m), (∑ c ∈ range NC, (if pin m j=c then 10 else 0)*x c)^2 := by
  have g := gram (range NC) (range NC) (fun _ => 1) x (Lm m); simp only [mul_one] at g
  --> g : ∑ x_1 ∈ range NC, (∑ k ∈ range NC, x k * Lm m k x_1) ^ 2 = ∑ x_1 ∈ range NC, ∑ x_2 ∈ range NC, x x_1 * x x_2 * ∑ x ∈ range NC, Lm m x_1 x * Lm m x_2 x
  have a : ∑ j ∈ range (NQ m), (∑ c ∈ range NC, (if pin m j=c then 10 else 0)*x c)^2=∑ c ∈ range NC, x c*x c*∑ j ∈ range (NQ m), if pin m j=c then 100.0 else 0.0 := by
    simp only [mul_sum]; rw [sum_comm]; sc j _h; norm_num; /-> j : ℕ;  _h : j ∈ range (NQ m)  ⊢ (if pin m j < NC then (10 * x (pin m j)) ^ 2 else 0) = if pin m j < NC then x (pin m j) * x (pin m j) * 100 else 0 -/ split_ifs <;> ring
  trans ∑ j ∈ range NC, x j*x j*AD m j+2*∑ j ∈ range NC, ∑ i ∈ range NC, x j*x i*AO i j
  --> ⊢ … = ∑ j ∈ range NC, x j * x j * AD m j + 2 * ∑ j ∈ range NC, ∑ i ∈ range NC, x j * x i * AO i j
  · rw [g,sum_congr rfl fun j b => sum_congr rfl fun i a => by rw [LLt F h i j (mR a) (mR b)]]
    --> ⊢ ∑ j ∈ range NC, ∑ i ∈ range NC, x j * x i * ((if i = j then AD m i else 0) + AO i j + AO j i) = …
    simp only [mul_add,sum_add_distrib,two_mul,← add_assoc]; congr 1
    --> ⊢ (∑ x_1 ∈ range NC, ∑ x_2 ∈ range NC, x x_1 * x x_2 * if x_2 = x_1 then AD m x_2 else 0) + ∑ x_1 ∈ range NC, ∑ x_2 ∈ range NC, x x_1 * x x_2 * AO x_2 x_1 = ∑ j ∈ range NC, x j * x j * AD m j + ∑ x_1 ∈ range NC, ∑ x_2 ∈ range NC, x x_1 * x x_2 * AO x_2 x_1
    · congr 1; sc j n; /-> j : ℕ;  n : j ∈ range NC  ⊢ (∑ x_1 ∈ range NC, x j * x x_1 * if x_1 = j then AD m x_1 else 0) = x j * x j * AD m j -/ simp [mR n]
    --> ⊢ ∑ x_1 ∈ range NC, ∑ x_2 ∈ range NC, x x_1 * x x_2 * AO x_1 x_2 = ∑ x_1 ∈ range NC, ∑ x_2 ∈ range NC, x x_1 * x x_2 * AO x_2 x_1
    rw [sum_comm]; /-> ⊢ ∑ y ∈ range NC, ∑ x_1 ∈ range NC, x x_1 * x y * AO x_1 y = … -/ sr
  --> ⊢ ∑ j ∈ range NC, x j * x j * AD m j + 2 * ∑ j ∈ range NC, ∑ i ∈ range NC, x j * x i * AO i j = …
  rw [a,Q0,chne,chne]; simp only [AD,AO,mul_add,mul_sub,mul_neg,sum_add_distrib,sum_sub_distrib,sum_neg_distrib,sq,mul_comm (DD _ _)]; ring
def dt (u x : ℕ → ℝ) := ∑ c ∈ range NC, u c*x c*vol c
def Q1 (m) (x : ℕ → ℝ) := ∑ j ∈ range (NO m), dt (gg (go m+j)) x^2-∑ k ∈ range (NK m), dt (UU m k) x*dt (fun c => fb m k c*vh (HK m k) c) x-∑ k ∈ range (NK m), ∑ l ∈ range (NK m), dt (UU m k) x*MA m k l*dt (UU m l) x
def Q2 (m) (x : ℕ → ℝ) := ∑ k ∈ range (NK m), dt (vh (HK m k)) x*(dt (fun c => fb m k c*UU m k c) x+∑ l ∈ range (NK m), MB m k l*dt (vh (HK m l)) x)
lemma dge (z : ℕ → ℝ) {a b n N} (h : a+n≤N ∧ b+n≤N) : ∑ k ∈ range N, ∑ l ∈ range N, z k*dg a b n k l*z l=∑ j ∈ range n, z (a+j)*z (b+j) := by
  unfold dg; sm; rw [← sum3]; sc j m; have := mR m; /-> j : ℕ;  m : j ∈ range n;  this : j < n  ⊢ ∑ j_1 ∈ range N, ∑ k ∈ range N, (z j_1 * if j_1 = a + j ∧ k = b + j then 1.0 else 0.0) * z k = z (a + j) * z (b + j) -/ norm_num [ite_and,show a+j<N by omega,show b+j<N by omega]
lemma Dm (F : Facts) {m} (h : m<6) (x : ℕ → ℝ) : 0≤Q0 m x+Q1 m x+∑ j ∈ range (nh m), dt (vh j) x*dt (yh j) x := by
  obtain ⟨R,P⟩ := F.2.2.2.2.2.2.2.2.2.2.2.2.1 m h
  --> R : ∀ k < NL m, rm (off m + k) = m
  --> P : psd (NL m) fun k l => MM m k l + 2 * WW m k l - ∑ p ∈ range (NL m), WW m k p * GW m l p
  obtain ⟨z,Z⟩ : ∃ z : ℕ → ℝ, ∀ k, z k=∑ c ∈ range NC, LV m k c*x c := ⟨_,fun _ => rfl⟩
  let y k := ∑ i ∈ range NC, x i*Lm m i k
  let w p := ∑ k ∈ range (NL m), z k*WW m k p
  have a (p) (n : p<NL m) : ∑ c ∈ range NC, y c*YY (off m+p) c=z p := by
    simp only [y,Z,sum_mul]; rw [sum_comm]; sc i b; simp only [mul_assoc,← mul_sum]; rw [LY F h (R p n) (mR b),LW,R p n]; /-> i : ℕ;  b : i ∈ range NC  ⊢ x i * LV m (off m + p - off m) i = LV m p i * x i -/ simp [mul_comm]
  have b : ∑ c ∈ range NC, 2*y c*∑ p ∈ range (NL m), w p*YY (off m+p) c=∑ k ∈ range (NL m), ∑ l ∈ range (NL m), z k*(2*WW m k l)*z l := by
    simp only [mul_sum]; rw [sum_comm,sum_comm (t:=range (NL m))]; sc p n; rw [← a p (mR n)]; simp only [w]; sm; rw [sum_comm]; /-> p : ℕ;  n : p ∈ range (NL m)  ⊢ ∑ y_1 ∈ range (NL m), ∑ x ∈ range NC, 2 * y x * (z y_1 * WW m y_1 p * YY (off m + p) x) = ∑ x ∈ range (NL m), ∑ i ∈ range NC, z x * (2 * WW m x p) * (y i * YY (off m + p) i) -/ sr
  have c : ∑ c ∈ range NC, (∑ p ∈ range (NL m), w p*YY (off m+p) c)^2*1=∑ k ∈ range (NL m), ∑ l ∈ range (NL m), z k*(∑ p ∈ range (NL m), WW m k p*GW m l p)*z l := by
    unfold GW; rw [gram,← quad]; sc p n; sc q o; congr 1; simp only [GY,GY0,mR n,mR o,and_true]; /-> p : ℕ;  n : p ∈ range (NL m);  q : ℕ;  o : q ∈ range (NL m)  ⊢ ∑ i ∈ range NC, YY (off m + p) i * YY (off m + q) i * 1 = if q ≤ p then if q ≤ p then ∑ c ∈ range NC, YY (off m + p) c * YY (off m + q) c else 0 else if p ≤ q then ∑ c ∈ range NC, YY (off m + q) c * YY (off m + p) c else 0 -/ split_ifs <;> first | omega | sr
  have d := sum_le_sum (s:=range NC) fun c _ => two_mul_le_add_sq (y c) (∑ p ∈ range (NL m), w p*YY (off m+p) c)
  --> d : ∑ i ∈ range NC, 2 * y i * ∑ p ∈ range (NL m), w p * YY (off m + p) i ≤ ∑ i ∈ range NC, (y i ^ 2 + (∑ p ∈ range (NL m), w p * YY (off m + p) i) ^ 2)
  simp only [mul_one] at c; rw [sum_add_distrib,b,c,Q0e F h] at d
  --> d : ∑ k ∈ range (NL m), ∑ l ∈ range (NL m), z k * (2 * WW m k l) * z l ≤ Q0 m x + ∑ j ∈ range (NQ m), (∑ c ∈ range NC, (if pin m j = c then 10 else 0) * x c) ^ 2 + ∑ k ∈ range (NL m), ∑ l ∈ range (NL m), (z k * ∑ p ∈ range (NL m), WW m k p * GW m l p) * z l
  --> c : ∑ x ∈ range NC, (∑ p ∈ range (NL m), w p * YY (off m + p) x) ^ 2 = …
  have O : o2 m=NK m+NK m ∧ o3 m=o2 m+nh m ∧ o4 m=o3 m+nh m ∧ o5 m=o4 m+NO m ∧ NL m=o5 m+NQ m := ⟨rfl,rfl,rfl,rfl,rfl⟩
  have p := P z; simp only [MM,mul_add,mul_sub,add_mul,sub_mul,sum_add_distrib,sum_sub_distrib] at p
  iterate 4 rw [dge z (by omega)] at p
  clear a b c P R
  have T (j) : (j<NK m → z j=dt (UU m j) x) ∧ (j<NK m → z (NK m+j)=dt (fun c => fb m j c*vh (HK m j) c) x) ∧ (j< nh m → z (o2 m+j)=dt (vh j) x) ∧ (j< nh m → z (o3 m+j)=dt (yh j) x) ∧ (j<NO m → z (o4 m+j)=dt (gg (go m+j)) x) := by
    refine ⟨?_,?_,?_,?_,?_⟩ <;> intro n <;> rw [Z,dt] <;> sc c _h <;> simp (disch:=omega) only [LV,if_pos,if_neg,Nat.add_sub_cancel_left] <;> ring
  have e1 : ∑ j ∈ range (nh m), z (o2 m+j)*z (o3 m+j)=∑ j ∈ range (nh m), dt (vh j) x*dt (yh j) x := by sc j n; /-> j : ℕ;  n : j ∈ range (nh m)  ⊢ z (o2 m + j) * z (o3 m + j) = dt (vh j) x * dt (yh j) x -/ rw [(T j).2.2.1 (mR n),(T j).2.2.2.1 (mR n)]
  have e2 : ∑ j ∈ range (NQ m), z (o5 m+j)*z (o5 m+j)=∑ j ∈ range (NQ m), (∑ c ∈ range NC, (if pin m j=c then 10 else 0)*x c)^2 := by sc j n; rw [← sq,Z]; /-> j : ℕ;  n : j ∈ range (NQ m)  ⊢ (∑ c ∈ range NC, LV m (o5 m + j) c * x c) ^ 2 = (∑ c ∈ range NC, (if pin m j = c then 10 else 0) * x c) ^ 2 -/ norm_num [LV]
  have e3 : Q1 m x=∑ j ∈ range (NO m), z (o4 m+j)*z (o4 m+j)-∑ j ∈ range (NK m), z (0+j)*z (NK m+j)-∑ k ∈ range (NL m), ∑ l ∈ range (NL m), z k*(if k<NK m ∧ l<NK m then MA m k l else 0)*z l := by
    unfold Q1; congr 1; congr 1
    --> ⊢ ∑ j ∈ range (NO m), dt (gg (go m + j)) x ^ 2 = ∑ j ∈ range (NO m), z (o4 m + j) * z (o4 m + j)
    · sc j n; /-> j : ℕ;  n : j ∈ range (NO m)  ⊢ dt (gg (go m + j)) x ^ 2 = z (o4 m + j) * z (o4 m + j) -/ rw [(T j).2.2.2.2 (mR n),sq]
    --> ⊢ ∑ k ∈ range (NK m), dt (UU m k) x * dt (fun c => fb m k c * vh (HK m k) c) x = …
    · sc j n; /-> j : ℕ;  n : j ∈ range (NK m)  ⊢ dt (UU m j) x * dt (fun c => fb m j c * vh (HK m j) c) x = z (0 + j) * z (NK m + j) -/ rw [zero_add,(T j).1 (mR n),(T j).2.1 (mR n)]
    --> ⊢ ∑ k ∈ range (NK m), ∑ l ∈ range (NK m), dt (UU m k) x * MA m k l * dt (UU m l) x = …
    have : (range (NL m)).filter (·<NK m)=range (NK m) := by ext; simp; /-> ⊢ a✝ < NK m → a✝ < NL m -/ omega
    simp only [ite_and,mul_ite,ite_mul,mul_zero,zero_mul,sum_ite_irrel,sum_const_zero]; simp only [← sum_filter,this]; sc k n; sc l o; /-> k : ℕ;  n : k ∈ range (NK m);  l : ℕ;  o : l ∈ range (NK m)  ⊢ dt (UU m k) x * MA m k l * dt (UU m l) x = z k * MA m k l * z l -/ rw [(T k).1 (mR n),(T l).1 (mR o)]
  linarith
lemma dts (s : Finset ℕ) (u : ℕ → ℕ → ℝ) (x) : dt (fun c => ∑ k ∈ s, u k c) x=∑ k ∈ s, dt (u k) x := by unfold dt; sm; /-> ⊢ ∑ x_1 ∈ range NC, ∑ i ∈ s, u i x_1 * x x_1 * vol x_1 = ∑ k ∈ s, ∑ c ∈ range NC, u k c * x c * vol c -/ exact sum_comm
lemma Q2e (F : Facts) (x) : ∑ j ∈ range 11, dt (vh j) x*dt (yh j) x=∑ m ∈ range 6, mult m*Q2 m x := by
  have a (t : ℝ) (u : ℕ → ℝ) : dt (fun c => t*u c) x=t*dt u x := by unfold dt; sm; /-> ⊢ ∑ x_1 ∈ range NC, t * u x_1 * x x_1 * vol x_1 = ∑ i ∈ range NC, t * (u i * x i * vol i) -/ sr
  have b (t : ℝ) (u : ℕ → ℝ) : dt (fun c => u c*t) x=t*dt u x := by unfold dt; sm; /-> ⊢ ∑ x_1 ∈ range NC, u x_1 * t * x x_1 * vol x_1 = ∑ i ∈ range NC, t * (u i * x i * vol i) -/ sr
  have c (u v : ℕ → ℝ) : dt (fun c => u c+v c) x=dt u x+dt v x := by unfold dt; sm; /-> ⊢ ∑ x_1 ∈ range NC, (u x_1 + v x_1) * x x_1 * vol x_1 = ∑ x_1 ∈ range NC, (u x_1 * x x_1 * vol x_1 + v x_1 * x x_1 * vol x_1) -/ sr
  have d (i j : ℕ) (u : ℕ → ℝ) : dt (fun c => if i=j then u c else 0) x=if i=j then dt u x else 0 := by split_ifs <;> simp [dt]
  unfold yh; simp only [dts,a,b,c,d]; simp only [Q2,mul_sum]; rw [sum_comm]; sc m h; rw [sum_comm]; sc k n
  --> m : ℕ;  h : m ∈ range 6;  k : ℕ;  n : k ∈ range (NK m)
  --> ⊢ ∑ x_1 ∈ range 11, dt (vh x_1) x * (mult m * if HK m k = x_1 then dt (fun c => fb m k c * UU m k c) x + ∑ x_2 ∈ range 11, BB m k x_2 * dt (vh x_2) x else 0) = mult m * (dt (vh (HK m k)) x * (dt (fun c => fb m k c * UU m k c) x + ∑ l ∈ range (NK m), MB m k l * dt (vh (HK m l)) x))
  have H := (F.2.2.2.2.2.2.1 m (mR h)).2
  --> H : ∀ k < NK m, HK m k < 11
  simp only [mul_ite,mul_zero,sum_ite_eq,mem_range,H k (mR n),if_true]; rw [mul_left_comm]; congr 3
  --> ⊢ ∑ x_1 ∈ range 11, BB m k x_1 * dt (vh x_1) x = ∑ l ∈ range (NK m), MB m k l * dt (vh (HK m l)) x
  simp only [BB,sum_mul]; rw [sum_comm]; sc l o; /-> l : ℕ;  o : l ∈ range (NK m)  ⊢ ∑ x_1 ∈ range 11, (if HK m l = x_1 then MB m k l else 0) * dt (vh x_1) x = MB m k l * dt (vh (HK m l)) x -/ simp [H l (mR o)]
lemma Dall (F : Facts) (x : ℤ → ℕ → ℝ) : 0≤∑ n ∈ II, (Q0 n.natAbs (x n)+Q1 n.natAbs (x n)+Q2 n.natAbs (x 0)) := by
  refine (sum_nonneg fun n h => Dm F (II6 h) (x n)).trans_eq ?_
  --> ⊢ ∑ i ∈ II, (Q0 i.natAbs (x i) + Q1 i.natAbs (x i) + ∑ j ∈ range (nh i.natAbs), dt (vh j) (x i) * dt (yh j) (x i)) = …
  simp only [sum_add_distrib]; congr 1; rw [IIm (Q2 · _),← Q2e F,sum_eq_single 0]; rfl; simp +contextual [nh]; /-> ⊢ 0 ∉ II → ∑ j ∈ range (nh (Int.natAbs 0)), dt (vh j) (x 0) * dt (yh j) (x 0) = 0 -/ simp [II]
lemma chle (d : ℕ) (a b x hi lo : ℕ → ℝ) (p : ∀ c<NC, 0< a c ∧ 0≤ b c) (h : ∀ c, b (c+d)=0 ∨ hi c=lo (c+d)) : chn d (fun c => a c*b (c+d)/(a c+b (c+d))) x≤∑ c ∈ range NC, (b c*(lo c-x c)^2+a c*(hi c-x c)^2) := by
  trans ∑ c ∈ range NC, ((if d≤ c then b c*(lo c-x c)^2 else 0)+a c*(hi c-x c)^2)
  --> ⊢ … ≤ ∑ c ∈ range NC, ((if d ≤ c then b c * (lo c - x c) ^ 2 else 0) + a c * (hi c - x c) ^ 2)
  · rw [sum_add_distrib,shf,← sum_add_distrib]; refine sum_le_sum fun c n => ?_
    --> c : ℕ;  n : c ∈ range NC
    --> ⊢ (if c + d < NC then … c * (x c - x (c + d)) ^ 2 else 0) ≤ (if c + d < NC then b (c + d) * (lo (c + d) - x (c + d)) ^ 2 else 0) + a c * (hi c - x c) ^ 2
    have := (p c (mR n)).1; split_ifs with k; swap; /-> this : 0 < a c;  k : ¬c + d < NC  ⊢ 0 ≤ 0 + a c * (hi c - x c) ^ 2 -/ ps
    --> this : 0 < a c;  k : c + d < NC  ⊢ … ≤ … + a c * (hi c - x c) ^ 2
    have := (p _ k).2; dsimp only; rcases h c with e|e <;> rw [e]; simp; /-> this : 0 ≤ b (c + d);  e : b (c + d) = 0  ⊢ 0 ≤ a c * (hi c - x c) ^ 2 -/ ps
    --> this : 0 ≤ b (c + d);  e : hi c = lo (c + d)
    --> ⊢ a c * b (c + d) / (a c + b (c + d)) * (x c - x (c + d)) ^ 2 ≤ … + a c * (lo (c + d) - x c) ^ 2
    rw [div_mul_eq_mul_div,div_le_iff₀ (by ps)]; /-> ⊢ a c * b (c + d) * (x c - x (c + d)) ^ 2 ≤ (… + a c * (lo (c + d) - x c) ^ 2) * (a c + b (c + d)) -/ linarith [sq_nonneg (b (c+d)*(lo (c+d)-x (c+d))+a c*(lo (c+d)-x c))]
  --> ⊢ ∑ c ∈ range NC, ((if d ≤ c then b c * (lo c - x c) ^ 2 else 0) + a c * (hi c - x c) ^ 2) ≤ …
  gcongr with c n; have := (p c (mR n)).2; split_ifs; rfl; /-> c : ℕ;  n : c ∈ range NC;  this : 0 ≤ b c;  h✝ : ¬d ≤ c  ⊢ 0 ≤ b c * (lo c - x c) ^ 2 -/ ps
end
noncomputable section
open MeasureTheory Finset Numerics Real
class Cpt {X : Type} [TopologicalSpace X] [MeasurableSpace X] (μ : Measure X) : Prop extends IsFiniteMeasure μ where
  k : ∃ K, IsCompact K ∧ ∀ᵐ x ∂μ, x ∈ K
section
variable {X Y : Type} [MetricSpace X] [ProperSpace X] [MeasurableSpace X] [BorelSpace X] [MetricSpace Y] [ProperSpace Y] (μ : Measure X) [Cpt μ]
lemma ci (f : X → ℝ) (h : Continuous f := by fun_prop) : HI μ f (∫ x, f x ∂μ) := by
  obtain ⟨K,a,b⟩ := Cpt.k (μ:=μ); have := h.continuousOn.integrableOn_compact (μ:=μ) a
  --> K : Set X;  a : IsCompact K;  b : ∀ᵐ (x : X) ∂μ, x ∈ K;  this : IntegrableOn f K μ
  rw [IntegrableOn,Measure.restrict_eq_self_of_ae_mem b] at this; /-> this : Integrable f μ -/ exact .of this
@[fun_prop] lemma cic (f : Y → X → ℝ) (h : Continuous fun p : Y×X => f p.1 p.2) : Continuous fun y => ∫ x, f y x ∂μ := by
  obtain ⟨K,a,b⟩ := Cpt.k (μ:=μ); rw [← Measure.restrict_eq_self_of_ae_mem b]; /-> K : Set X;  a : IsCompact K;  b : ∀ᵐ (x : X) ∂μ, x ∈ K  ⊢ Continuous fun y => ∫ (x : X) in K, f y x ∂μ -/ exact continuous_parametric_integral_of_continuous h a
lemma cid (f g : ℝ → X → ℝ) (h : Continuous fun p : ℝ×X => f p.1 p.2) (k : Continuous fun p : ℝ×X => g p.1 p.2) (d : ∀ t x, HasDerivAt (f · x) (g t x) t) (t) : HasDerivAt (fun t => ∫ x, f t x ∂μ) (∫ x, g t x ∂μ) t := by
  obtain ⟨K,a,b⟩ := Cpt.k (μ:=μ)
  --> K : Set X;  a : IsCompact K;  b : ∀ᵐ (x : X) ∂μ, x ∈ K
  obtain ⟨C,c⟩ := ((isCompact_closedBall t 1).prod a).exists_bound_of_continuousOn k.continuousOn
  --> C : ℝ;  c : ∀ x ∈ Metric.closedBall t 1 ×ˢ K, ‖g x.1 x.2‖ ≤ C
  have i (t) := (ci μ (f t) (h.comp (.prodMk_right t))).1
  --> i : ∀ (t : ℝ), Integrable (f t) μ
  exact (hasDerivAt_integral_of_dominated_loc_of_deriv_le (F':=g) (bound:=fun _ => C) (Metric.closedBall_mem_nhds t one_pos) (.of_forall fun t => (i t).1) (i t) (k.comp (.prodMk_right t)).aestronglyMeasurable (b.mono fun x m s n => c (s,x) ⟨n,m⟩) (integrable_const _) (.of_forall fun x s _ => d s x)).2
lemma cone : HI μ (fun _ => (1:ℝ)) (μ.real .univ) := ⟨integrable_const _,by simp⟩
lemma ccs (f g : X → ℝ) (a : Continuous f) (b : Continuous g) : (∫ x, f x*g x ∂μ)^2≤(∫ x, f x^2 ∂μ)*∫ x, g x^2 ∂μ := by
  have := discrim_le_zero (a:=∫ x, f x^2 ∂μ) (b:=2*∫ x, f x*g x ∂μ) (c:=∫ x, g x^2 ∂μ) fun t => by
    --> t : ℝ
    --> ⊢ 0 ≤ (∫ (x : X), f x ^ 2 ∂μ) * (t * t) + (2 * ∫ (x : X), f x * g x ∂μ) * t + ∫ (x : X), g x ^ 2 ∂μ
    have := ((((ci μ fun x => f x^2).mul (t*t)).add ((ci μ fun x => f x*g x).mul (2*t))).add (ci μ fun x => g x^2)).pos fun x => by linarith [sq_nonneg (t*f x+g x)]
    --> this : 0 ≤ t * t * ∫ (x : X), f x ^ 2 ∂μ + 2 * t * ∫ (x : X), f x * g x ∂μ + ∫ (x : X), g x ^ 2 ∂μ
    linarith
  --> this : discrim (∫ (x : X), f x ^ 2 ∂μ) (2 * ∫ (x : X), f x * g x ∂μ) (∫ (x : X), g x ^ 2 ∂μ) ≤ 0
  unfold discrim at this; /-> this : (2 * ∫ (x : X), f x * g x ∂μ) ^ 2 - (4 * ∫ (x : X), f x ^ 2 ∂μ) * ∫ (x : X), g x ^ 2 ∂μ ≤ 0 -/ linarith
end
instance (μ ν : Measure ℝ) [Cpt μ] [Cpt ν] : Cpt (μ.prod ν) where
  k := by
    --> ⊢ ∃ K, IsCompact K ∧ ∀ᵐ (x : ℝ × ℝ) ∂μ.prod ν, x ∈ K
    obtain ⟨K,a,b⟩ := Cpt.k (μ:=μ); obtain ⟨L,c,d⟩ := Cpt.k (μ:=ν)
    --> K : Set ℝ;  a : IsCompact K;  b : ∀ᵐ (x : ℝ) ∂μ, x ∈ K;  L : Set ℝ;  c : IsCompact L
    --> d : ∀ᵐ (x : ℝ) ∂ν, x ∈ L
    exact ⟨_,a.prod c,(Measure.quasiMeasurePreserving_fst.ae b).and (Measure.quasiMeasurePreserving_snd.ae d)⟩
def wm (s t a b : ℝ) : Measure ℝ := (volume.restrict (Set.Ioc a b)).withDensity fun x => .ofReal (s*x+t)
lemma wae (s t a b) : ∀ᵐ x ∂wm s t a b, x ∈ Set.Ioc a b := (withDensity_absolutelyContinuous _ _).ae_le (ae_restrict_mem measurableSet_Ioc)
instance (s t a b) : Cpt (wm s t a b) where
  toIsFiniteMeasure := isFiniteMeasure_withDensity_ofReal (Continuous.integrableOn_Ioc (by fp)).2
  k := ⟨Set.Icc a b,isCompact_Icc,(wae s t a b).mono fun _ h => ⟨h.1.le,h.2⟩⟩
def Wt (μ : Measure ℝ) (w : ℝ → ℝ) (a b : ℝ) := Continuous w ∧ ∀ f : ℝ → ℝ, ∫ x, f x ∂μ=∫ x in a..b, w x*f x
lemma wmi {s t a b} (h : a≤ b) (p : ∀ x>a, 0≤ s*x+t) : Wt (wm s t a b) (fun x => s*x+t) a b := by
  refine ⟨by fp,fun f => ?_⟩
  --> f : ℝ → ℝ  ⊢ ∫ (x : ℝ), f x ∂wm s t a b = ∫ (x : ℝ) in a..b, (fun x => s * x + t) x * f x
  rw [wm,integral_withDensity_eq_integral_toReal_smul (by fp) (by simp),intervalIntegral.integral_of_le h]
  --> ⊢ ∫ (x : ℝ) in Set.Ioc a b, (ENNReal.ofReal (s * x + t)).toReal • f x ∂volume = ∫ (x : ℝ) in Set.Ioc a b, (fun x => s * x + t) x * f x ∂volume
  exact setIntegral_congr_fun measurableSet_Ioc fun x m => by simp [p x m.1]
lemma wR {a b} (p : 0≤ a) (h : a< b) : Wt (wm (2*π) 0 a b) (fun x => 2*π*x) a b := by simpa using wmi (s:=2*π) (t:=0) h.le fun x m => by have := p.trans_lt m; /-> x : ℝ;  m : x > a;  this : 0 < x  ⊢ 0 ≤ 2 * π * x + 0 -/ ps
lemma wZ {a b} (h : a< b) : Wt (wm 0 1 a b) (fun _ => 1) a b := by simpa using wmi (s:=0) (t:=1) h.le (by simp)
lemma ftc {a b : ℝ} (h : a≤ b) (G g : ℝ → ℝ) (c : ContinuousOn G (Set.Icc a b)) (k : Continuous g) (d : ∀ x ∈ Set.Ioo a b, ∃ d, HasDerivAt G d x ∧ d≤ g x) : G b-G a≤∫ x in a..b, g x := by
  choose! D p q using d
  exact intervalIntegral.sub_le_integral_of_hasDeriv_right_of_le h c (fun x m => (p x m).hasDerivWithinAt) k.integrableOn_Icc q
lemma dcn {f g : ℝ → ℝ} (d : ∀ x, HasDerivAt f (g x) x) : Continuous f := continuous_iff_continuousAt.2 fun x => (d x).continuousAt
section
variable {μ : Measure ℝ} [Cpt μ] {w f g : ℝ → ℝ} {a b m : ℝ} (W : Wt μ w a b) (cg : Continuous g) (d : ∀ x, HasDerivAt f (g x) x) (M : ∫ x, f x ∂μ=μ.real .univ*m)
include W cg d M
lemma poin (K : ℝ → ℝ) (o P : ℝ) (l : a≤ o) (u : o≤ b) (k : ∀ x, HasDerivAt K (-w x*(x-o)) x) (ka : K a=0) (kb : K b=0) (p : ∀ x ∈ Set.Ioo a b, 0≤K x ∧ K x≤P*w x) : ∫ x, f x^2 ∂μ-μ.real .univ*m^2≤P*∫ x, g x^2 ∂μ := by
  have cf := dcn d; have cK := dcn k; have cw := W.1
  --> cf : Continuous f;  cK : Continuous K;  cw : Continuous w
  have cs : Continuous (dslope f o) := continuousOn_univ.1 ((continuousOn_dslope Filter.univ_mem).2 ⟨cf.continuousOn,(d o).differentiableAt⟩)
  let G x := K x*((f x-f o)^2/(x-o))
  let H x := w x*(P*g x^2-(f x-f o)^2)
  have cH : Continuous H := by fp
  have cG : Continuous G := by
    refine (show Continuous fun x => K x*dslope f o x*(f x-f o) by fp).congr fun x => ?_
    --> x : ℝ  ⊢ K x * dslope f o x * (f x - f o) = G x
    by_cases e : x=o; simp [G,e]; rw [dslope_of_ne _ e,slope_def_field]; /-> e : ¬x = o  ⊢ K x * ((f x - f o) / (x - o)) * (f x - f o) = G x -/ ring
  have D (x) (m : x ∈ Set.Ioo a b) (n : x≠o) : ∃ d, HasDerivAt G d x ∧ d≤H x := by
    have n := sub_ne_zero.2 n
    --> n : x - o ≠ 0
    refine ⟨_,(k x).mul ((((d x).sub_const (f o)).fun_pow 2).fun_div ((hasDerivAt_id' x).sub_const o) n),?_⟩
    --> ⊢ -w x * (x - o) * ((f x - f o) ^ 2 / (x - o)) + K x * ((↑2 * (f x - f o) ^ (2 - 1) * g x * (x - o) - (f x - f o) ^ 2 * 1) / (x - o) ^ 2) ≤ H x
    trans K x*g x^2-w x*(f x-f o)^2-K x*(g x-(f x-f o)/(x-o))^2
    --> ⊢ … ≤ K x * g x ^ 2 - w x * (f x - f o) ^ 2 - K x * (g x - (f x - f o) / (x - o)) ^ 2
    · apply le_of_eq; norm_num; /-> ⊢ -(w x * (x - o) * ((f x - f o) ^ 2 / (x - o))) + K x * ((2 * (f x - f o) * g x * (x - o) - (f x - f o) ^ 2) / (x - o) ^ 2) = … -/ fs
    --> ⊢ K x * g x ^ 2 - w x * (f x - f o) ^ 2 - K x * (g x - (f x - f o) / (x - o)) ^ 2 ≤ H x
    simp only [H]; /-> ⊢ … ≤ w x * (P * g x ^ 2 - (f x - f o) ^ 2) -/ linarith [mul_nonneg (p x m).1 (sq_nonneg (g x-(f x-f o)/(x-o))),mul_le_mul_of_nonneg_right (p x m).2 (sq_nonneg (g x))]
  have A := add_le_add (ftc l G H cG.continuousOn cH fun x m => D x ⟨m.1,m.2.trans_le u⟩ m.2.ne) (ftc u G H cG.continuousOn cH fun x m => D x ⟨l.trans_lt m.1,m.2⟩ m.1.ne')
  --> A : G o - G a + (G b - G o) ≤ (∫ (x : ℝ) in a..o, H x) + ∫ (x : ℝ) in o..b, H x
  rw [intervalIntegral.integral_add_adjacent_intervals (cH.intervalIntegrable _ _) (cH.intervalIntegrable _ _),← W.2] at A
  --> A : G o - G a + (G b - G o) ≤ ∫ (x : ℝ), P * g x ^ 2 - (f x - f o) ^ 2 ∂μ
  have B := (ci μ fun x => P*g x^2-(f x-f o)^2).le (((((ci μ fun x => g x^2).mul P).sub (ci μ fun x => f x^2)).add ((ci μ f).mul (2*f o))).sub ((cone μ).mul (f o^2))) fun x => by linarith
  --> B : ∫ (x : ℝ), P * g x ^ 2 - (f x - f o) ^ 2 ∂μ ≤ P * ∫ (x : ℝ), g x ^ 2 ∂μ - ∫ (x : ℝ), f x ^ 2 ∂μ + 2 * f o * ∫ (x : ℝ), f x ∂μ - f o ^ 2 * μ.real Set.univ
  simp only [G,ka,kb,M] at A B; /-> A : K o * ((f o - f o) ^ 2 / (o - o)) - 0 * ((f a - f o) ^ 2 / (a - o)) + (0 * ((f b - f o) ^ 2 / (b - o)) - K o * ((f o - f o) ^ 2 / (o - o))) ≤ …;  B : … ≤ … + 2 * f o * (μ.real Set.univ * m) - f o ^ 2 * μ.real Set.univ -/ linarith [show 0≤μ.real .univ*(m-f o)^2 by ps]
lemma flux (h : a≤ b) (σ R : ℝ → ℝ) (e : ℝ) (s : ∀ x, HasDerivAt σ (e*w x) x) (c : ContinuousOn R (Set.Icc a b)) (r : ∀ x ∈ Set.Ioo a b, 0< w x ∧ ∃ d, HasDerivAt R d x ∧ σ x^2≤ w x*d) : 2*σ b*(f b-m)-2*σ a*(f a-m)-(R b-R a)≤∫ x, g x^2 ∂μ := by
  have cf := dcn d; have cK := dcn s; have cw := W.1
  --> cf : Continuous f;  cK : Continuous σ;  cw : Continuous w
  have A := ftc h (fun x => 2*σ x*(f x-m)-R x) (fun x => w x*(g x^2+2*e*(f x-m*1))) (.sub (by fp) c) (by fp) fun x n => by
    --> x : ℝ;  n : x ∈ Set.Ioo a b
    --> ⊢ ∃ d, HasDerivAt (fun x => 2 * σ x * (f x - m) - R x) d x ∧ d ≤ w x * (g x ^ 2 + 2 * e * (f x - m * 1))
    obtain ⟨p,D,q,t⟩ := r x n
    --> p : 0 < w x;  D : ℝ;  q : HasDerivAt R D x;  t : σ x ^ 2 ≤ w x * D
    refine ⟨_,(((s x).const_mul 2).mul ((d x).sub_const m)).sub q,le_of_mul_le_mul_left ?_ p⟩
    --> ⊢ w x * (2 * (e * w x) * (f x - m) + 2 * σ x * g x - D) ≤ w x * (w x * (g x ^ 2 + 2 * e * (f x - m * 1)))
    linarith [sq_nonneg (σ x-w x*g x)]
  --> A : 2 * σ b * (f b - m) - R b - (2 * σ a * (f a - m) - R a) ≤ ∫ (x : ℝ) in a..b, w x * (g x ^ 2 + 2 * e * (f x - m * 1))
  rw [← W.2,((ci μ fun x => g x^2).add (((ci μ f).sub ((cone μ).mul m)).mul (2*e))).2,M] at A; /-> A : … ≤ ∫ (x : ℝ), g x ^ 2 ∂μ + 2 * e * (μ.real Set.univ * m - m * μ.real Set.univ) -/ linarith
end
def On1 (μ : Measure ℝ) (a b P k l : ℝ) := ∀ (f g : ℝ → ℝ) (m : ℝ), Continuous g → (∀ x, HasDerivAt f (g x) x) → ∫ x, f x ∂μ=μ.real .univ*m → ∫ x, f x^2 ∂μ-μ.real .univ*m^2≤P*∫ x, g x^2 ∂μ ∧ k*(f a-m)^2+l*(f b-m)^2≤∫ x, g x^2 ∂μ
lemma cub {f : ℝ → ℝ} {v x : ℝ} (a b c d : ℝ) (h : ∀ x, f x=a+b*x+c*x^2+d*x^3) (k : v=b+2*c*x+3*d*x^2) : HasDerivAt f v x := by
  rw [funext h,k]; /-> ⊢ HasDerivAt (fun x => a + b * x + c * x ^ 2 + d * x ^ 3) (b + 2 * c * x + 3 * d * x ^ 2) x -/ exact (((((hasDerivAt_id' x).const_mul b).const_add a).add ((hasDerivAt_pow 2 x).const_mul c)).add ((hasDerivAt_pow 3 x).const_mul d)).congr_deriv (by norm_num; /-> ⊢ b + c * (2 * x) + d * (3 * x ^ 2) = b + 2 * c * x + 3 * d * x ^ 2 -/ ring)
lemma oneZ {a b} (h : a< b) : On1 (wm 0 1 a b) a b ((b-a)^2/8) (2/(b-a)) (2/(b-a)) := by
  intro f g m c d M; have H := sub_pos.2 h
  --> f g : ℝ → ℝ;  m : ℝ;  c : Continuous g;  d : ∀ (x : ℝ), HasDerivAt f (g x) x
  --> M : ∫ (x : ℝ), f x ∂wm 0 1 a b = (wm 0 1 a b).real Set.univ * m;  H : 0 < b - a
  --> ⊢ ∫ (x : ℝ), f x ^ 2 ∂wm 0 1 a b - (wm 0 1 a b).real Set.univ * m ^ 2 ≤ (b - a) ^ 2 / 8 * ∫ (x : ℝ), g x ^ 2 ∂wm 0 1 a b ∧ 2 / (b - a) * (f a - m) ^ 2 + 2 / (b - a) * (f b - m) ^ 2 ≤ ∫ (x : ℝ), g x ^ 2 ∂wm 0 1 a b
  refine ⟨poin (wZ h) c d M (fun x => (x-a)*(b-x)/2) ((a+b)/2) _ (by linarith) (by linarith) (fun x => cub (-a*b/2) ((a+b)/2) (-1/2) 0 (fun _ => by ring) (by ring)) (by simp) (by simp) fun x n => ⟨by nlinarith [n.1,n.2],by linarith [sq_nonneg (2*x-a-b)]⟩,?_⟩
  --> ⊢ 2 / (b - a) * (f a - m) ^ 2 + 2 / (b - a) * (f b - m) ^ 2 ≤ ∫ (x : ℝ), g x ^ 2 ∂wm 0 1 a b
  have A (s e : ℝ) := flux (wZ h) c d M h.le (fun x => s+e*(x-a)) (fun x => s^2*x+(2*s*e+e^2*(b-a))*(x^2/2-a*x)) e (fun x => cub (s-e*a) e 0 0 (fun _ => by ring) (by ring)) (by fp) fun x n => ⟨one_pos,_,cub 0 (s^2-(2*s*e+e^2*(b-a))*a) ((2*s*e+e^2*(b-a))/2) 0 (fun _ => by ring) rfl,by linarith [mul_nonneg (sq_nonneg e) (mul_pos (sub_pos.2 n.1) (sub_pos.2 n.2)).le]⟩
  --> A : ∀ (s e : ℝ), 2 * (s + e * (b - a)) * (f b - m) - 2 * (s + e * (a - a)) * (f a - m) - (s ^ 2 * b + (2 * s * e + e ^ 2 * (b - a)) * (b ^ 2 / 2 - a * b) - (s ^ 2 * a + (2 * s * e + e ^ 2 * (b - a)) * (a ^ 2 / 2 - a * a))) ≤ ∫ (x : ℝ), g x ^ 2 ∂wm 0 1 a b
  refine le_of_eq_of_le ?_ (A (-2*(f a-m)/(b-a)) (2*(f a+f b-2*m)/(b-a)^2)); fs
lemma oneR {i} (p : 0≤ xr i) (h : xr i< xr (i+1)) (z : i=0 ↔ xr i=0) : On1 (wm (2*π) 0 (xr i) (xr (i+1))) (xr i) (xr (i+1)) (Pr i) (k0 i) (1/r1 i) := by
  intro f g m c d M
  --> f g : ℝ → ℝ;  m : ℝ;  c : Continuous g;  d : ∀ (x : ℝ), HasDerivAt f (g x) x
  --> M : ∫ (x : ℝ), f x ∂wm (2 * π) 0 (xr i) (xr (i + 1)) = (wm (2 * π) 0 (xr i) (xr (i + 1))).real Set.univ * m
  --> ⊢ ∫ (x : ℝ), f x ^ 2 ∂wm (2 * π) 0 (xr i) (xr (i + 1)) - (wm (2 * π) 0 (xr i) (xr (i + 1))).real Set.univ * m ^ 2 ≤ Pr i * ∫ (x : ℝ), g x ^ 2 ∂wm (2 * π) 0 (xr i) (xr (i + 1)) ∧ k0 i * (f (xr i) - m) ^ 2 + 1 / r1 i * (f (xr (i + 1)) - m) ^ 2 ≤ ∫ (x : ℝ), g x ^ 2 ∂wm (2 * π) 0 (xr i) (xr (i + 1))
  have R1 : r1 i=(1/2-xr i^2*(log (xr (i+1))-log (xr i))/(xr (i+1)^2-xr i^2))/(2*π) := by unfold r1; split_ifs with e; simp [z.1 e]; /-> e : ¬i = 0  ⊢ … = (1 / 2 - xr i ^ 2 * (log (xr (i + 1)) - log (xr i)) / (xr (i + 1) ^ 2 - xr i ^ 2)) / (2 * π) -/ simp
  have R0 := r0.eq_1 i
  --> R0 : r0 i = (xr (i + 1) ^ 2 * (log (xr (i + 1)) - log (xr i)) / (xr (i + 1) ^ 2 - xr i ^ 2) - 1 / 2) / (2 * π)
  unfold Pr; generalize xr i=a at *; generalize xr (i+1)=b at *
  --> a : ℝ;  p : 0 ≤ a;  z : i = 0 ↔ a = 0;  b : ℝ;  h : a < b
  --> M : ∫ (x : ℝ), f x ∂wm (2 * π) 0 a b = (wm (2 * π) 0 a b).real Set.univ * m
  --> R1 : r1 i = (1 / 2 - a ^ 2 * (log b - log a) / (b ^ 2 - a ^ 2)) / (2 * π)
  --> R0 : r0 i = (b ^ 2 * (log b - log a) / (b ^ 2 - a ^ 2) - 1 / 2) / (2 * π)
  --> ⊢ ∫ (x : ℝ), f x ^ 2 ∂wm (2 * π) 0 a b - (wm (2 * π) 0 a b).real Set.univ * m ^ 2 ≤ (b - a) ^ 2 / 12 * (1 + b / (a + b)) * ∫ (x : ℝ), g x ^ 2 ∂wm (2 * π) 0 a b ∧ k0 i * (f a - m) ^ 2 + 1 / r1 i * (f b - m) ^ 2 ≤ ∫ (x : ℝ), g x ^ 2 ∂wm (2 * π) 0 a b
  have pb := p.trans_lt h; have H : 0< b^2-a^2 := by nlinarith
  --> pb : 0 < b
  constructor
  --> ⊢ ∫ (x : ℝ), f x ^ 2 ∂wm (2 * π) 0 a b - (wm (2 * π) 0 a b).real Set.univ * m ^ 2 ≤ (b - a) ^ 2 / 12 * (1 + b / (a + b)) * ∫ (x : ℝ), g x ^ 2 ∂wm (2 * π) 0 a b
  · obtain ⟨t,T⟩ : ∃ t, t=b/(a+b) := ⟨_,rfl⟩
    have t0 : 0< t := by rw [T]; /-> ⊢ 0 < b / (a + b) -/ ps
    have t1 : t*(a+b)=b := by rw [T]; /-> ⊢ b / (a + b) * (a + b) = b -/ fs
    have t2 : 1≤2*t := by nlinarith
    rw [← T]
    --> ⊢ … ≤ (b - a) ^ 2 / 12 * (1 + t) * …
    refine poin (wR p h) c d M (fun x => 2*π/3*((x-a)*(b-x))*(x+a*t)) (2*(a+b-a*t)/3) _ (by nlinarith) (by nlinarith) (fun x => cub (-2*π/3*a*b*a*t) 0 (2*π/3*(a+b-a*t)) (-2*π/3) (fun x => by linear_combination 2*π/3*a*x*t1) (by ring)) (by simp) (by simp) fun x n => ?_
    --> x : ℝ;  n : x ∈ Set.Ioo a b
    --> ⊢ 0 ≤ 2 * π / 3 * ((x - a) * (b - x)) * (x + a * t) ∧ 2 * π / 3 * ((x - a) * (b - x)) * (x + a * t) ≤ (b - a) ^ 2 / 12 * (1 + t) * (2 * π * x)
    have := sub_pos.2 n.1; have := sub_pos.2 n.2; have := p.trans_lt n.1
    --> this✝¹ : 0 < x - a;  this✝ : 0 < b - x;  this : 0 < x
    refine ⟨by ps,le_of_le_of_eq (b:=2*π/3*((b-a)^2/4)*(x+x*t)) ?_ (by ring)⟩
    --> ⊢ 2 * π / 3 * ((x - a) * (b - x)) * (x + a * t) ≤ 2 * π / 3 * ((b - a) ^ 2 / 4) * (x + x * t)
    gcongr _*?_*(_+?_*_); linarith [sq_nonneg (2*x-a-b)]; /-> ⊢ a ≤ x -/ exact n.1.le
  --> ⊢ k0 i * (f a - m) ^ 2 + 1 / r1 i * (f b - m) ^ 2 ≤ ∫ (x : ℝ), g x ^ 2 ∂wm (2 * π) 0 a b
  have A (s t : ℝ) (Z : a=0 → s=0) : 2*t*(f b-m)-2*s*(f a-m)-s^2*r0 i-t^2*r1 i≤∫ x, g x^2 ∂wm (2*π) 0 a b := by
    obtain ⟨e,rfl⟩ : ∃ e, t=s+e*(b^2-a^2) := ⟨(t-s)/(b^2-a^2),by fs⟩
    --> ⊢ 2 * (s + e * (b ^ 2 - a ^ 2)) * (f b - m) - 2 * s * (f a - m) - s ^ 2 * r0 i - (s + e * (b ^ 2 - a ^ 2)) ^ 2 * r1 i ≤ …
    let A := 2*s*e+e^2*(b^2-a^2)
    refine le_of_eq_of_le ?_ (flux (wR p h) c d M h.le (fun x => s+e*(x^2-a^2)) (fun x => (A/2*x^2+(s^2-A*a^2)*log x)/(2*π)) (e/π) (fun x => cub (s-e*a^2) 0 e 0 (fun _ => by ring) (by fs)) ?_ fun x n => ?_)
    --> ⊢ … = 2 * (s + e * (b ^ 2 - a ^ 2)) * (f b - m) - 2 * (s + e * (a ^ 2 - a ^ 2)) * (f a - m) - ((A / 2 * b ^ 2 + (s ^ 2 - A * a ^ 2) * log b) / (2 * π) - (A / 2 * a ^ 2 + (s ^ 2 - A * a ^ 2) * log a) / (2 * π))
    · simp only [R0,R1,A]; fs
    --> ⊢ ContinuousOn (fun x => (A / 2 * x ^ 2 + (s ^ 2 - A * a ^ 2) * log x) / (2 * π)) (Set.Icc a b)
    · rcases p.eq_or_lt' with q|q; simp [Z q,q]; /-> q : a = 0  ⊢ ContinuousOn (fun x => A / 2 * x ^ 2 / (2 * π)) (Set.Icc 0 b) -/ fp
      --> q : 0 < a
      have : ContinuousOn log (Set.Icc a b) := continuousOn_log.mono fun x n => (q.trans_le n.1).ne'
      exact (ContinuousOn.add (by fp) (continuousOn_const.mul this)).div_const _
    --> x : ℝ;  n : x ∈ Set.Ioo a b
    --> ⊢ 0 < 2 * π * x ∧ ∃ d, HasDerivAt (fun x => (A / 2 * x ^ 2 + (s ^ 2 - A * a ^ 2) * log x) / (2 * π)) d x ∧ (s + e * (x ^ 2 - a ^ 2)) ^ 2 ≤ 2 * π * x * d
    have X := p.trans_lt n.1
    --> X : 0 < x
    refine ⟨by ps,_,(((hasDerivAt_pow 2 x).const_mul _).add ((hasDerivAt_log X.ne').const_mul _)).div_const _,?_⟩
    --> ⊢ (s + e * (x ^ 2 - a ^ 2)) ^ 2 ≤ 2 * π * x * ((A / 2 * (↑2 * x ^ (2 - 1)) + (s ^ 2 - A * a ^ 2) * x⁻¹) / (2 * π))
    have : 0≤ x^2-a^2 := by nlinarith only [n.1,p]
    have : 0≤ b^2-x^2 := by nlinarith only [n.2,X]
    refine (le_add_of_nonneg_right (show 0≤ e^2*(x^2-a^2)*(b^2-x^2) by ps)).trans_eq ?_; norm_num [A]; /-> ⊢ (s + e * (x ^ 2 - a ^ 2)) ^ 2 + e ^ 2 * (x ^ 2 - a ^ 2) * (b ^ 2 - x ^ 2) = 2 * π * x * (((2 * s * e + e ^ 2 * (b ^ 2 - a ^ 2)) / 2 * (2 * x) + (s ^ 2 - (2 * s * e + e ^ 2 * (b ^ 2 - a ^ 2)) * a ^ 2) * x⁻¹) / (2 * π)) -/ fs
  refine le_of_eq_of_le ?_ (A (-k0 i*(f a-m)) (1/r1 i*(f b-m)) fun e => by simp [k0,z.2 e])
  --> ⊢ … = 2 * (1 / r1 i * (f b - m)) * (f b - m) - 2 * (-k0 i * (f a - m)) * (f a - m) - (-k0 i * (f a - m)) ^ 2 * r0 i - (1 / r1 i * (f b - m)) ^ 2 * r1 i
  have u (r : ℝ) : (1/r)^2*r=1/r := by by_cases e : r=0; simp [e]; /-> e : ¬r = 0 -/ fs
  have v : k0 i^2*r0 i=k0 i := by unfold k0; split_ifs; simp; /-> h✝ : ¬i = 0  ⊢ (1 / r0 i) ^ 2 * r0 i = 1 / r0 i -/ exact u _
  linear_combination (f a-m)^2*v+(f b-m)^2*u (r1 i)
structure Gd (f r z : ℝ×ℝ → ℝ) : Prop where
  a : Continuous f
  b : Continuous r
  c : Continuous z
  d : ∀ x y, HasDerivAt (fun x => f (x,y)) (r (x,y)) x
  e : ∀ y x, HasDerivAt (fun y => f (x,y)) (z (x,y)) y
section
variable {μ ν : Measure ℝ} [Cpt μ] [Cpt ν] {f r z : ℝ×ℝ → ℝ} {a b P k l a' b' P' k' l' V W m : ℝ}
lemma fub (μ ν : Measure ℝ) [Cpt μ] [Cpt ν] (f : ℝ×ℝ → ℝ) (h : Continuous f := by fun_prop) : HI μ (fun x => ∫ y, f (x,y) ∂ν) (∫ p, f p ∂μ.prod ν) := ⟨(ci (μ.prod ν) f).1.integral_prod_left,(integral_prod f (ci _ f).1).symm⟩
lemma ten1 (G : Gd f r z) (A : On1 μ a b P k l) (v : μ.real .univ=V) (w : ν.real .univ=W) (p : 0<W) (q : 0≤P) (M : ∫ p, f p ∂μ.prod ν=V*W*m) : ∫ x, (∫ y, f (x,y) ∂ν)^2 ∂μ-V*(W*m)^2≤P*(W*∫ p, r p^2 ∂μ.prod ν) ∧ W*(k*((∫ y, f (a,y) ∂ν)/W-m)^2+l*((∫ y, f (b,y) ∂ν)/W-m)^2)≤∫ p, r p^2 ∂μ.prod ν := by
  have := G.a; have := G.b
  --> this✝ : Continuous f;  this : Continuous r
  obtain ⟨s,t⟩ := A (fun x => ∫ y, f (x,y) ∂ν) (fun x => ∫ y, r (x,y) ∂ν) (W*m) (by fp) (cid ν _ _ G.a G.b G.d) (by rw [(fub μ ν f).2,M,v,mul_assoc])
  --> s : ∫ (x : ℝ), (∫ (y : ℝ), f (x, y) ∂ν) ^ 2 ∂μ - μ.real Set.univ * (W * m) ^ 2 ≤ P * ∫ (x : ℝ), (∫ (y : ℝ), r (x, y) ∂ν) ^ 2 ∂μ
  --> t : k * (∫ (y : ℝ), f (a, y) ∂ν - W * m) ^ 2 + l * (∫ (y : ℝ), f (b, y) ∂ν - W * m) ^ 2 ≤ ∫ (x : ℝ), (∫ (y : ℝ), r (x, y) ∂ν) ^ 2 ∂μ
  have u := (ci μ fun x => (∫ y, r (x,y) ∂ν)^2).le ((fub μ ν fun p => r p^2).mul W) fun x => by simpa [w] using ccs ν (fun _ => 1) (fun y => r (x,y)) (by fp) (by fp)
  --> u : ∫ (x : ℝ), (∫ (y : ℝ), r (x, y) ∂ν) ^ 2 ∂μ ≤ W * ∫ (p : ℝ × ℝ), r p ^ 2 ∂μ.prod ν
  exact ⟨v ▸ s.trans (mul_le_mul_of_nonneg_left u q),le_of_mul_le_mul_left (le_of_eq_of_le (by fs) (t.trans u)) p⟩
lemma ten2 (G : Gd f r z) (A : On1 μ a b P k l) (B : On1 ν a' b' P' k' l') (v : μ.real .univ=V) (w : ν.real .univ=W) (o : 0<V) (p : 0<W) (q : 0≤P) (q' : 0≤P') (M : ∫ p, f p ∂μ.prod ν=V*W*m) : ∫ p, f p^2 ∂μ.prod ν-V*W*m^2≤P*∫ p, r p^2 ∂μ.prod ν+P'*∫ p, z p^2 ∂μ.prod ν ∧ V*(k'*((∫ x, f (x,a') ∂μ)/V-m)^2+l'*((∫ x, f (x,b') ∂μ)/V-m)^2)≤∫ p, z p^2 ∂μ.prod ν := by
  have := G.a; have := G.b; have := G.c
  --> this✝¹ : Continuous f;  this✝ : Continuous r;  this : Continuous z
  constructor
  --> ⊢ ∫ (p : ℝ × ℝ), f p ^ 2 ∂μ.prod ν - V * W * m ^ 2 ≤ P * ∫ (p : ℝ × ℝ), r p ^ 2 ∂μ.prod ν + P' * ∫ (p : ℝ × ℝ), z p ^ 2 ∂μ.prod ν
  · have s := (ten1 G A v w p q M).1
    --> s : ∫ (x : ℝ), (∫ (y : ℝ), f (x, y) ∂ν) ^ 2 ∂μ - V * (W * m) ^ 2 ≤ P * (W * ∫ (p : ℝ × ℝ), r p ^ 2 ∂μ.prod ν)
    have t := (((fub μ ν fun p => f p^2).mul W).sub (ci μ fun x => (∫ y, f (x,y) ∂ν)^2)).le (((fub μ ν fun p => z p^2).mul P').mul W) fun x =>
      le_of_eq_of_le (by rw [w]; fs) (mul_le_mul_of_nonneg_left (B (fun y => f (x,y)) (fun y => z (x,y)) ((∫ y, f (x,y) ∂ν)/W) (by fp) (G.e · x) (by rw [w]; fs)).1 p.le)
    --> t : W * ∫ (p : ℝ × ℝ), f p ^ 2 ∂μ.prod ν - ∫ (x : ℝ), (∫ (y : ℝ), f (x, y) ∂ν) ^ 2 ∂μ ≤ W * (P' * ∫ (p : ℝ × ℝ), z p ^ 2 ∂μ.prod ν)
    exact le_of_mul_le_mul_left (by linarith) p
  --> ⊢ V * (k' * ((∫ (x : ℝ), f (x, a') ∂μ) / V - m) ^ 2 + l' * ((∫ (x : ℝ), f (x, b') ∂μ) / V - m) ^ 2) ≤ ∫ (p : ℝ × ℝ), z p ^ 2 ∂μ.prod ν
  have s := (ten1 (f:=fun p => f p.swap) (r:=fun p => z p.swap) (z:=fun p => r p.swap) (m:=m) ⟨by fp,by fp,by fp,G.e,G.d⟩ B w v o q' (by rw [integral_prod_swap,M]; ring)).2
  --> s : V * (k' * ((∫ (y : ℝ), f (a', y).swap ∂μ) / V - m) ^ 2 + l' * ((∫ (y : ℝ), f (b', y).swap ∂μ) / V - m) ^ 2) ≤ ∫ (p : ℝ × ℝ), z p.swap ^ 2 ∂ν.prod μ
  rwa [integral_prod_swap fun p => z p^2] at s
end
end
noncomputable section
open MeasureTheory Finset Numerics Real
abbrev TH := wm 0 (2*π)⁻¹ (-π) π
lemma THi (f : ℝ → ℝ) : ∫ t, f t ∂TH=(2*π)⁻¹*∫ t in -π..π, f t := by
  rw [(wmi (by linarith [pi_pos]) fun x _ => by rw [zero_mul]; ps).2]; /-> ⊢ ∫ (x : ℝ) in -π..π, (fun x => 0 * x + (2 * π)⁻¹) x * f x = (2 * π)⁻¹ * ∫ (t : ℝ) in -π..π, f t -/ simp
def EN (g : ℝ → ℝ) (n : ℤ) := (∫ t, cos (n*t)*g t ∂TH)^2+(∫ t, sin (n*t)*g t ∂TH)^2
@[fun_prop] lemma casc (n) : Continuous (cas n) := by unfold cas; fp
lemma pars {g : ℝ → ℝ} (c : Continuous g) : HasSum (EN g) (∫ t, g t^2 ∂TH) := by
  have h : -π<π := by linarith [pi_pos]
  have k : Continuous fun t => (g t:ℂ) := by fp
  have := hasSum_sq_fourierCoeffOn h ((memLp_two_iff_integrable_sq_norm k.aestronglyMeasurable).2 (Continuous.integrableOn_Ioc (by fp)))
  --> this : HasSum (fun i => ‖fourierCoeffOn h (fun t => ↑(g t)) i‖ ^ 2) ((π - -π)⁻¹ • ∫ (x : ℝ) in -π..π, ‖↑(g x)‖ ^ 2)
  have e (n) : ‖fourierCoeffOn h (fun t => (g t:ℂ)) n‖^2=EN g n := by
    have a (t : ℝ) : fourier (-n) (t:AddCircle (π- -π))•(g t:ℂ)=(cos (n*t)*g t:ℝ)-(sin (n*t)*g t:ℝ)*Complex.I := by
      have : 2*π*Complex.I*(-n:ℤ)*t/(π- -π:ℝ)= -(n*t)*Complex.I := by rw [show π- -π=2*π by ring]; push_cast; /-> ⊢ 2 * ↑π * Complex.I * -↑n * ↑t / (2 * ↑π) = -(↑n * ↑t) * Complex.I -/ fs
      rw [fourier_coe_apply,this,Complex.exp_mul_I]; simp; /-> ⊢ (Complex.cos (↑n * ↑t) + -(Complex.sin (↑n * ↑t) * Complex.I)) * ↑(g t) = Complex.cos (↑n * ↑t) * ↑(g t) - Complex.sin (↑n * ↑t) * ↑(g t) * Complex.I -/ ring
    rw [fourierCoeffOn_eq_integral]; simp only [a]
    --> ⊢ ‖(1 / (π - -π)) • ∫ (x : ℝ) in -π..π, ↑(cos (↑n * x) * g x) - ↑(sin (↑n * x) * g x) * Complex.I‖ ^ 2 = EN g n
    rw [intervalIntegral.integral_sub (Continuous.intervalIntegrable (by fp) _ _) (Continuous.intervalIntegrable (by fp) _ _),intervalIntegral.integral_mul_const,intervalIntegral.integral_ofReal,intervalIntegral.integral_ofReal,Complex.sq_norm,Complex.normSq_apply,EN,THi,THi,Complex.smul_re,Complex.smul_im]; simp; /-> ⊢ ((π + π)⁻¹ * ∫ (x : ℝ) in -π..π, cos (↑n * x) * g x) * ((π + π)⁻¹ * ∫ (x : ℝ) in -π..π, cos (↑n * x) * g x) + ((π + π)⁻¹ * ∫ (x : ℝ) in -π..π, sin (↑n * x) * g x) * ((π + π)⁻¹ * ∫ (x : ℝ) in -π..π, sin (↑n * x) * g x) = (π⁻¹ * 2⁻¹ * ∫ (x : ℝ) in -π..π, cos (↑n * x) * g x) ^ 2 + (π⁻¹ * 2⁻¹ * ∫ (x : ℝ) in -π..π, sin (↑n * x) * g x) ^ 2 -/ ring
  simp only [e] at this; rw [THi]; /-> this : HasSum (fun i => EN g i) ((π - -π)⁻¹ • ∫ (x : ℝ) in -π..π, ‖↑(g x)‖ ^ 2)  ⊢ HasSum (EN g) ((2 * π)⁻¹ * ∫ (t : ℝ) in -π..π, g t ^ 2) -/ simpa [two_mul] using this
lemma ENd {g h : ℝ → ℝ} (c : Continuous h) (d : ∀ t, HasDerivAt g (h t) t) (p : g (-π)=g π) (n) : EN h n=n^2*EN g n := by
  have := dcn d
  --> this : Continuous g
  have A (u v : ℝ → ℝ) (s : ℝ) (a : Continuous v) (b : ∀ t, HasDerivAt u (s*v t) t) (q : u (-π)=u π) : ∫ t, u t*h t ∂TH= -s*∫ t, v t*g t ∂TH := by
    have := dcn b
    --> this : Continuous u
    have e := (((ci TH fun t => v t*g t).mul s).add (ci TH fun t => u t*h t)).2
    --> e : ∫ (x : ℝ), (fun x => s * (v x * g x) + u x * h x) x ∂TH = s * ∫ (x : ℝ), v x * g x ∂TH + ∫ (x : ℝ), u x * h x ∂TH
    rw [THi,intervalIntegral.integral_eq_sub_of_hasDerivAt (f:=fun t => u t*g t) (fun t _ => ((b t).mul (d t)).congr_deriv (by ring)) (Continuous.intervalIntegrable (by fp) _ _),p,q] at e; /-> e : (2 * π)⁻¹ * (u π * g π - u π * g π) = s * ∫ (x : ℝ), v x * g x ∂TH + ∫ (x : ℝ), u x * h x ∂TH -/ linarith
  have l (t : ℝ) := (hasDerivAt_id' t).const_mul (n:ℝ)
  --> l : ∀ (t : ℝ), HasDerivAt (fun y => ↑n * y) (↑n * 1) t
  rw [EN,A (fun t => cos (n*t)) (fun t => sin (n*t)) (-n) (by fp) (fun t => (l t).cos.congr_deriv (by ring)) (by simp),A (fun t => sin (n*t)) (fun t => cos (n*t)) n (by fp) (fun t => (l t).sin.congr_deriv (by ring)) (by simp),EN]; /-> ⊢ (- -↑n * ∫ (t : ℝ), sin (↑n * t) * g t ∂TH) ^ 2 + (-↑n * ∫ (t : ℝ), cos (↑n * t) * g t ∂TH) ^ 2 = ↑n ^ 2 * ((∫ (t : ℝ), cos (↑n * t) * g t ∂TH) ^ 2 + (∫ (t : ℝ), sin (↑n * t) * g t ∂TH) ^ 2) -/ ring
lemma ENs {g : ℝ → ℝ} (c : Continuous g) (a b : ℝ) : ∑ n ∈ II, (a*(n:ℝ)^2+b)*(∫ t, cas n t*g t ∂TH)^2=∑ n ∈ II, (a*(n:ℝ)^2+b)*EN g n := by
  apply mul_left_cancel₀ two_ne_zero; rw [two_mul]; nth_rw 1 [← IIneg]; sm; sc n _h
  --> n : ℤ;  _h : n ∈ II
  --> ⊢ (a * ↑(-n) ^ 2 + b) * (∫ (t : ℝ), cas (-n) t * g t ∂TH) ^ 2 + … = 2 * ((a * ↑n ^ 2 + b) * EN g n)
  have u := ci TH fun t => cos (n*t)*g t; have v := ci TH fun t => sin (n*t)*g t
  --> u : HI TH (fun t => cos (↑n * t) * g t) (∫ (x : ℝ), cos (↑n * x) * g x ∂TH)
  --> v : HI TH (fun t => sin (↑n * t) * g t) (∫ (x : ℝ), sin (↑n * x) * g x ∂TH)
  simp only [cas,Int.cast_neg,neg_mul,cos_neg,sin_neg,← sub_eq_add_neg,add_mul,sub_mul,(u.add v).2,(u.sub v).2,EN]; ring
lemma bess {g : ℝ → ℝ} (c : Continuous g) : ∑ n ∈ II, (∫ t, cas n t*g t ∂TH)^2≤∫ t, g t^2 ∂TH := by
  have := ENs c 0 1; simp only [zero_mul,zero_add,one_mul] at this; rw [this]; /-> this : ∑ x ∈ II, (∫ (t : ℝ), cas x t * g t ∂TH) ^ 2 = ∑ x ∈ II, EN g x  ⊢ ∑ x ∈ II, EN g x ≤ ∫ (t : ℝ), g t ^ 2 ∂TH -/ exact sum_le_hasSum _ (fun _ _ => by unfold EN; ps) (pars c)
lemma angu {g h : ℝ → ℝ} (c : Continuous h) (d : ∀ t, HasDerivAt g (h t) t) (p : g (-π)=g π) (a b : ℝ) (u : 0≤ a) (v : 0≤36*a+b) : ∑ n ∈ II, (a*(n:ℝ)^2+b)*(∫ t, cas n t*g t ∂TH)^2≤ a*∫ t, h t^2 ∂TH+b*∫ t, g t^2 ∂TH := by
  have := ((pars c).mul_left a).add ((pars (dcn d)).mul_left b); simp only [ENd c d p,← mul_assoc,← add_mul] at this
  --> this : HasSum (fun b_1 => (a * ↑b_1 ^ 2 + b) * EN g b_1) (a * ∫ (t : ℝ), h t ^ 2 ∂TH + b * ∫ (t : ℝ), g t ^ 2 ∂TH)
  rw [ENs (dcn d)]; refine sum_le_hasSum _ (fun n m => mul_nonneg ?_ (by unfold EN; ps)) this
  --> n : ℤ;  m : n ∉ II  ⊢ 0 ≤ a * ↑n ^ 2 + b
  have : n≤ -6 ∨ 6≤ n := by simp [II] at m; /-> m : -5 ≤ n → 5 < n -/ omega
  have : 36≤ n^2 := by rcases this with q|q <;> nlinarith
  have : (36:ℝ)≤ n^2 := by exact_mod_cast this
  nlinarith
lemma cas2 (n t) : cas (-n) t^2+cas n t^2=2 := by simp [cas]; /-> ⊢ (cos (↑n * t) + -sin (↑n * t)) ^ 2 + (cos (↑n * t) + sin (↑n * t)) ^ 2 = 2 -/ linarith [sin_sq_add_cos_sq (n*t)]
@[simp] lemma cas0 (t) : cas 0 t=1 := by simp [cas]
lemma cas1 (n) : ∫ t, cas n t^2 ∂TH=1 := by
  have a := ((ci TH fun t => cas (-n) t^2).add (ci TH fun t => cas n t^2)).2
  --> a : ∫ (x : ℝ), (fun x => cas (-n) x ^ 2 + cas n x ^ 2) x ∂TH = ∫ (x : ℝ), cas (-n) x ^ 2 ∂TH + ∫ (x : ℝ), cas n x ^ 2 ∂TH
  have b : ∫ t, cas (-n) t^2 ∂TH=∫ t, cas n t^2 ∂TH := by
    rw [THi,THi]; congr 1; /-> ⊢ ∫ (t : ℝ) in -π..π, cas (-n) t ^ 2 = ∫ (t : ℝ) in -π..π, cas n t ^ 2 -/ simpa [cas] using intervalIntegral.integral_comp_neg (a:=-π) (b:=π) fun t => cas n t^2
  have c : ∫ _, (2:ℝ) ∂TH=2 := by rw [THi]; simp; /-> ⊢ π⁻¹ * 2⁻¹ * ((π + π) * 2) = 2 -/ fs
  --> c : ∫ (x : ℝ), 2 ∂TH = 2
  simp only [cas2] at a; /-> a : ∫ (x : ℝ), 2 ∂TH = ∫ (x : ℝ), cas (-n) x ^ 2 ∂TH + ∫ (x : ℝ), cas n x ^ 2 ∂TH -/ linarith
lemma casb (n) : BM (cas n) := ⟨(casc n).measurable,1+1,fun _ => (abs_add_le _ _).trans (add_le_add (abs_cos_le_one _) (abs_sin_le_one _))⟩
lemma JJd {b} (h : 0< b) (x n) : HasDerivAt (JJ n b) (x^n*exp (-b*(x*x))) x := by
  have e := (((hasDerivAt_id' x).fun_mul (hasDerivAt_id' x)).const_mul (-b)).exp
  --> e : HasDerivAt (fun x => rexp (-b * (x * x))) (rexp (-b * (x * x)) * (-b * (1 * x + x * 1))) x
  induction n using Nat.twoStepInduction with
  | zero =>
    --> ⊢ HasDerivAt (JJ 0 b) (x ^ 0 * rexp (-b * (x * x))) x
    have : JJ 0 b=fun x => √π/(2*√b)*(2/√π*∫ t in 0..√b*x, exp (-t^2)) := by ext x; rw [JJ]; /-> e : HasDerivAt (fun x => rexp (-b * (x * x))) (rexp (-b * (x✝ * x✝)) * (-b * (1 * x✝ + x✝ * 1))) x✝  ⊢ (if 0 = 0 then √π / (2 * √b) * erf (√b * x) else if 0 = 1 then -rexp (-b * (x * x)) / (2 * b) else (↑(0 - 1) * JJ (0 - 2) b x - x ^ (0 - 1) * rexp (-b * (x * x))) / (2 * b)) = … -/ simp [Numerics.erf]
    rw [this]; refine ((((Continuous.integral_hasStrictDerivAt (f:=fun t => exp (-t^2)) (by fp) 0 _).hasDerivAt.comp x ((hasDerivAt_id' x).const_mul √b)).const_mul _).const_mul _).congr_deriv ?_
    --> ⊢ √π / (2 * √b) * (2 / √π * (rexp (-(√b * x) ^ 2) * (√b * 1))) = x ^ 0 * rexp (-b * (x * x))
    rw [mul_pow,sq_sqrt h.le]; /-> ⊢ √π / (2 * √b) * (2 / √π * (rexp (-(b * x ^ 2)) * (√b * 1))) = x ^ 0 * rexp (-b * (x * x)) -/ fs
  | one =>
    --> ⊢ HasDerivAt (JJ 1 b) (x ^ 1 * rexp (-b * (x * x))) x
    have : JJ 1 b=fun x => -exp (-b*(x*x))/(2*b) := by ext x; rw [JJ]; /-> e : HasDerivAt (fun x => rexp (-b * (x * x))) (rexp (-b * (x✝ * x✝)) * (-b * (1 * x✝ + x✝ * 1))) x✝  ⊢ (if 1 = 0 then √π / (2 * √b) * erf (√b * x) else if 1 = 1 then -rexp (-b * (x * x)) / (2 * b) else (↑(1 - 1) * JJ (1 - 2) b x - x ^ (1 - 1) * rexp (-b * (x * x))) / (2 * b)) = -rexp (-b * (x * x)) / (2 * b) -/ simp
    rw [this]; /-> ⊢ HasDerivAt (fun x => -rexp (-b * (x * x)) / (2 * b)) (x ^ 1 * rexp (-b * (x * x))) x -/ exact (e.neg.div_const _).congr_deriv (by fs)
  | more n I _ =>
    --> I : HasDerivAt (JJ n b) (x ^ n * rexp (-b * (x * x))) x
    --> a✝ : HasDerivAt (JJ (n + 1) b) (x ^ (n + 1) * rexp (-b * (x * x))) x
    --> ⊢ HasDerivAt (JJ (n + 2) b) (x ^ (n + 2) * rexp (-b * (x * x))) x
    have : JJ (n+2) b=fun x => ((n+1)*JJ n b x-x^(n+1)*exp (-b*(x*x)))/(2*b) := by ext x; rw [JJ]; simp
    rw [this]; /-> ⊢ HasDerivAt (fun x => ((↑n + 1) * JJ n b x - x ^ (n + 1) * rexp (-b * (x * x))) / (2 * b)) (x ^ (n + 2) * rexp (-b * (x * x))) x -/ exact (((I.const_mul _).sub ((hasDerivAt_pow _ x).mul e)).div_const _).congr_deriv (by simp; /-> ⊢ ((↑n + 1) * (x ^ n * rexp (-(b * (x * x)))) - ((↑n + 1) * x ^ n * rexp (-(b * (x * x))) + -(x ^ (n + 1) * (rexp (-(b * (x * x))) * (b * (x + x)))))) / (2 * b) = x ^ (n + 2) * rexp (-(b * (x * x))) -/ fs)
end
noncomputable section
open MeasureTheory Finset Numerics Real
def rz (x : Space) : ℝ×ℝ := (‖ze x‖,x 2)
def cyl (p : ℝ×ℝ) (t : ℝ) : Space := (p.1*cos t)•e3 0+(p.1*sin t)•e3 1+p.2•e3 2
def bx (c : ℕ) := Set.Ioc (xr (c%NR)) (xr (c%NR+1)) ×ˢ Set.Ioc (xz (c/NR)) (xz (c/NR+1))
abbrev muR (i : ℕ) := wm (2*π) 0 (xr i) (xr (i+1))
abbrev muZ (i : ℕ) := wm 0 1 (xz i) (xz (i+1))
abbrev cm (c : ℕ) := (muR (c%NR)).prod (muZ (c/NR))
def BX := ⋃ c ∈ range NC, rz ⁻¹' bx c
lemma BXm {x} : x ∈ BX ↔ ∃ c<NC, rz x ∈ bx c := by simp [BX]
def pc (v : ℕ → ℝ) (x : Space) := ∑ c ∈ range NC, (rz ⁻¹' bx c).indicator (fun _ => v c) x
@[fun_prop] lemma zec : Continuous ze := by unfold ze; simp only [Complex.mk_eq_add_mul_I]; fp
lemma bxm (c) : MeasurableSet (rz ⁻¹' bx c) := (measurableSet_Ioc.prod measurableSet_Ioc).preimage (by unfold rz; /-> ⊢ Measurable fun x => (‖ze x‖, x.ofLp 2) -/ fp)
lemma pcb (v) : BM (pc v) := BM.sum _ fun c _ => ⟨measurable_const.indicator (bxm c),|v c|,fun x => norm_indicator_le_norm_self (fun _ => v c) x⟩
lemma pc0 {x} (h : x ∉ BX) (v) : pc v x=0 := sum_eq_zero fun c n => Set.indicator_of_notMem (s:=rz ⁻¹' bx c) (fun m => h (BXm.2 ⟨c,mR n,m⟩)) _
@[fun_prop] lemma cylc : Continuous fun q : (ℝ×ℝ)×ℝ => cyl q.1 q.2 := by unfold cyl; /-> ⊢ Continuous fun q => (q.1.1 * cos q.2) • e3 0 + (q.1.1 * sin q.2) • e3 1 + q.1.2 • e3 2 -/ fp
lemma cyls (p t) : cyl p t=sp (Complex.polarCoord.symm (p.1,t),p.2) := by ext i; /-> i : Fin 3  ⊢ (cyl p t).ofLp i = (sp (↑Complex.polarCoord.symm (p.1, t), p.2)).ofLp i -/ fin_cases i <;> simp [cyl,sp,e3,Complex.cos_ofReal_re,Complex.sin_ofReal_re]
lemma rzc {p : ℝ×ℝ} (h : 0< p.1) (t) : rz (cyl p t)=p := by rw [cyls,rz,zesp,Complex.norm_polarCoord_symm,abs_of_pos h]; /-> ⊢ (p.1, (sp (↑Complex.polarCoord.symm (p.1, t), p.2)).ofLp 2) = p -/ rfl
lemma argc {p : ℝ×ℝ} (h : 0< p.1) {t} (k : t ∈ Set.Ioo (-π) π) : (ze (cyl p t)).arg=t := by
  have := congrArg Prod.snd (Complex.polarCoord.right_inv (x:=(p.1,t)) ⟨h,k⟩); rw [Complex.polarCoord_apply] at this; /-> this : (‖↑Complex.polarCoord.symm (p.1, t)‖, (↑Complex.polarCoord.symm (p.1, t)).arg).2 = (p.1, t).2 -/ rwa [cyls,zesp]
lemma cmae (c) : ∀ᵐ p ∂cm c, p ∈ bx c := (Measure.quasiMeasurePreserving_fst.ae (wae _ _ _ _)).and (Measure.quasiMeasurePreserving_snd.ae (wae _ _ _ _))
lemma dsq (x z) : ‖x-pt z‖^2=(rz x).1^2+((rz x).2-z)^2 := by rw [nsq]; simp [rz,Complex.sq_norm,ze,pt]; /-> ⊢ x.ofLp 0 ^ 2 + x.ofLp 1 ^ 2 = x.ofLp 0 * x.ofLp 0 + x.ofLp 1 * x.ofLp 1 -/ ring
lemma uniq {f : ℕ → ℝ} {n i j r} (h : ∀ i< n, f i< f (i+1)) (a : i< n) (b : j< n) (u : r ∈ Set.Ioc (f i) (f (i+1))) (v : r ∈ Set.Ioc (f j) (f (j+1))) : i=j := by
  by_contra e; wlog l : i< j generalizing i j; /-> e : ¬i = j;  this : ∀ {i j : ℕ}, i < n → j < n → r ∈ Set.Ioc (f i) (f (i + 1)) → r ∈ Set.Ioc (f j) (f (j + 1)) → ¬i = j → i < j → False;  l : ¬i < j  ⊢ False -/ exact this b a v u (Ne.symm e) (by omega)
  --> e : ¬i = j;  l : i < j  ⊢ False
  have : ∀ k, i+1≤ k → k< n → f (i+1)≤ f k := Nat.le_induction (fun _ => le_rfl) fun k _ I m => (I (by omega)).trans (h k (by omega)).le
  linarith [this j l b,u.2,v.1]
lemma BXb : Bornology.IsBounded BX := by
  refine (Bornology.isBounded_biUnion_finset _).2 fun c _ => ?_
  --> c : ℕ;  x✝ : c ∈ range NC  ⊢ Bornology.IsBounded (rz ⁻¹' bx c)
  obtain ⟨R,h⟩ := (show Bornology.IsBounded (bx c) from (Metric.isBounded_Ioc _ _).prod (Metric.isBounded_Ioc _ _)).exists_norm_le
  --> R : ℝ;  h : ∀ x ∈ bx c, ‖x‖ ≤ R
  refine isBounded_iff_forall_norm_le.2 ⟨2*R^2+1,fun x m => ?_⟩
  --> x : Space;  m : x ∈ rz ⁻¹' bx c  ⊢ ‖x‖ ≤ 2 * R ^ 2 + 1
  obtain ⟨a,b⟩ := norm_prod_le_iff.1 (h _ m)
  --> a : ‖(rz x).1‖ ≤ R;  b : ‖(rz x).2‖ ≤ R
  have a := pow_le_pow_left₀ (norm_nonneg _) a 2; have b := pow_le_pow_left₀ (norm_nonneg _) b 2
  --> a : ‖(rz x).1‖ ^ 2 ≤ R ^ 2;  b : ‖(rz x).2‖ ^ 2 ≤ R ^ 2
  have d := dsq x 0; rw [show pt 0=0 by ext i; fin_cases i <;> rfl,sub_zero] at d
  --> d : ‖x‖ ^ 2 = (rz x).1 ^ 2 + ((rz x).2 - 0) ^ 2
  rw [Real.norm_eq_abs,sq_abs] at a b; /-> a : (rz x).1 ^ 2 ≤ R ^ 2;  b : (rz x).2 ^ 2 ≤ R ^ 2 -/ linarith [sq_nonneg (‖x‖-1/2)]
def Ph (u : ℝ → ℝ) (G : Space → ℝ) (p : ℝ×ℝ) := ∫ t, u t*G (cyl p t) ∂TH
@[fun_prop] lemma Phc {u G} (a : Continuous u) (b : Continuous G) : Continuous (Ph u G) := by unfold Ph; /-> ⊢ Continuous fun p => ∫ (t : ℝ), u t * G (cyl p t) ∂TH -/ fp
def eg (m : ℕ) (b z : ℝ) (p : ℝ×ℝ) := p.1^m*exp (-b*(p.1^2+(p.2-z)^2))
@[fun_prop] lemma egc (m b z) : Continuous (eg m b z) := by unfold eg; /-> ⊢ Continuous fun p => p.1 ^ m * rexp (-b * (p.1 ^ 2 + (p.2 - z) ^ 2)) -/ fp
section
variable (F : Facts) {c : ℕ} (h : c<NC)
include F h
lemma cij : c%NR<NR ∧ c/NR<NZ := ⟨Nat.mod_lt _ (by have := NR1 F; omega),Nat.div_lt_of_lt_mul h⟩
lemma cgr : 0≤ xr (c%NR) ∧ xr (c%NR)< xr (c%NR+1) ∧ xz (c/NR)< xz (c/NR+1) ∧ (c%NR=0 ↔ xr (c%NR)=0) := by
  obtain ⟨_,z,a,b⟩ := F.2.2.2.2.2.2.2.2.1; obtain ⟨p,q,r⟩ := a _ (cij F h).1
  --> left✝ : 1 < NR;  z : xr 0 = 0;  a : ∀ i < NR, 0 ≤ xr i ∧ xr i < xr (i + 1) ∧ (i = 0 ∨ 0 < xr i)
  --> b : ∀ i < NZ, xz i < xz (i + 1);  p : 0 ≤ xr (c % NR);  q : xr (c % NR) < xr (c % NR + 1)
  --> r : c % NR = 0 ∨ 0 < xr (c % NR)
  exact ⟨p,q,b _ (cij F h).2,fun e => e ▸ z,fun e => r.resolve_right (by simp [e])⟩
lemma bxp {p} (m : p ∈ bx c) : 0< p.1 := (cgr F h).1.trans_lt m.1.1
lemma vps : 0< vr (c%NR) ∧ 0< vz (c/NR) := by
  obtain ⟨a,b,d,_⟩ := cgr F h; /-> a : 0 ≤ xr (c % NR);  b : xr (c % NR) < xr (c % NR + 1);  d : xz (c / NR) < xz (c / NR + 1);  right✝ : c % NR = 0 ↔ xr (c % NR) = 0 -/ exact ⟨mul_pos pi_pos (by nlinarith),sub_pos.2 d⟩
lemma volp : 0< vol c := mul_pos (vps F h).1 (vps F h).2
lemma vms : (muR (c%NR)).real .univ=vr (c%NR) ∧ (muZ (c/NR)).real .univ=vz (c/NR) := by
  obtain ⟨a,b,d,_⟩ := cgr F h; rw [← (cone _).2,← (cone _).2,(wR a b).2,(wZ d).2]; simp only [mul_one]; rw [intervalIntegral.integral_const_mul]; simp [vr,vz]; /-> a : 0 ≤ xr (c % NR);  b : xr (c % NR) < xr (c % NR + 1);  d : xz (c / NR) < xz (c / NR + 1);  right✝ : c % NR = 0 ↔ xr (c % NR) = 0  ⊢ 2 * π * ((xr (c % NR + 1) ^ 2 - xr (c % NR) ^ 2) / 2) = π * (xr (c % NR + 1) ^ 2 - xr (c % NR) ^ 2) -/ ring
lemma cm1 : HI (cm c) (fun _ => (1:ℝ)) (vol c) := (cone _).cg (fun _ => rfl) (by rw [← Set.univ_prod_univ,measureReal_prod_prod,(vms F h).1,(vms F h).2]; /-> ⊢ vol c = vr (c % NR) * vz (c / NR) -/ rfl)
lemma cmpr (f g : ℝ → ℝ) : ∫ p, f p.1*g p.2 ∂cm c=2*π*(∫ x in xr (c%NR)..xr (c%NR+1), x*f x)*∫ x in xz (c/NR)..xz (c/NR+1), g x := by
  obtain ⟨a,b,d,_⟩ := cgr F h; rw [integral_prod_mul,(wR a b).2,(wZ d).2]; /-> a : 0 ≤ xr (c % NR);  b : xr (c % NR) < xr (c % NR + 1);  d : xz (c / NR) < xz (c / NR + 1);  right✝ : c % NR = 0 ↔ xr (c % NR) = 0  ⊢ (∫ (x : ℝ) in xr (c % NR)..xr (c % NR + 1), (fun x => 2 * π * x) x * f x) * ∫ (x : ℝ) in xz (c / NR)..xz (c / NR + 1), (fun x => 1) x * g x = … -/ simp [mul_assoc]
lemma cm2 : HI (cm c) (fun p => p.1^2) (vol c*(xr (c%NR)^2+xr (c%NR+1)^2)/2) := by
  refine ⟨(ci _ _).1,?_⟩; have := cmpr F h (·^2) fun _ => 1; simp only [mul_one,← pow_succ'] at this; rw [this]; simp [vol,vr,vz]; /-> this : ∫ (p : ℝ × ℝ), p.1 ^ 2 ∂cm c = (2 * π * ∫ (x : ℝ) in xr (c % NR)..xr (c % NR + 1), x ^ (2 + 1)) * ∫ (x : ℝ) in xz (c / NR)..xz (c / NR + 1), 1  ⊢ 2 * π * ((xr (c % NR + 1) ^ 4 - xr (c % NR) ^ 4) / (3 + 1)) * (xz (c / NR + 1) - xz (c / NR)) = π * (xr (c % NR + 1) ^ 2 - xr (c % NR) ^ 2) * (xz (c / NR + 1) - xz (c / NR)) * … / 2 -/ ring
lemma egi (m z) {b} (p : 0< b) : HI (cm c) (eg m b z) (vol c*(mr m b (c%NR)*mz b z (c/NR))) := by
  refine ⟨(ci _ _).1,?_⟩; have := cmpr F h (fun x => x^m*exp (-b*(x*x))) fun x => (x-z)^0*exp (-b*((x-z)*(x-z)))
  --> this : ∫ (p : ℝ × ℝ), p.1 ^ m * rexp (-b * (p.1 * p.1)) * ((p.2 - z) ^ 0 * rexp (-b * ((p.2 - z) * (p.2 - z)))) ∂cm c = (2 * π * ∫ (x : ℝ) in xr (c % NR)..xr (c % NR + 1), x * (x ^ m * rexp (-b * (x * x)))) * ∫ (x : ℝ) in xz (c / NR)..xz (c / NR + 1), (x - z) ^ 0 * rexp (-b * ((x - z) * (x - z)))
  --> ⊢ ∫ (x : ℝ × ℝ), eg m b z x ∂cm c = vol c * (mr m b (c % NR) * mz b z (c / NR))
  rw [intervalIntegral.integral_eq_sub_of_hasDerivAt (f:=JJ (m+1) b) (fun x _ => (JJd p x _).congr_deriv (by ring)) (Continuous.intervalIntegrable (by fp) _ _),intervalIntegral.integral_eq_sub_of_hasDerivAt (fun x _ => (JJd p (x-z) 0).comp_sub_const x z) (Continuous.intervalIntegrable (by fp) _ _)] at this
  --> this : … = 2 * π * (JJ (m + 1) b (xr (c % NR + 1)) - JJ (m + 1) b (xr (c % NR))) * (JJ 0 b (xz (c / NR + 1) - z) - JJ 0 b (xz (c / NR) - z))
  obtain ⟨u,v⟩ := vps F h
  --> u : 0 < vr (c % NR);  v : 0 < vz (c / NR)
  refine Eq.trans ?_ (this.trans (by unfold vol mr mz; fs)); congr 1; ext q; simp only [eg,mul_add,exp_add,sq]; /-> q : ℝ × ℝ  ⊢ q.1 ^ m * (rexp (-b * (q.1 * q.1)) * rexp (-b * ((q.2 - z) * (q.2 - z)))) = q.1 ^ m * rexp (-b * (q.1 * q.1)) * ((q.2 - z) ^ 0 * rexp (-b * ((q.2 - z) * (q.2 - z)))) -/ ring
lemma bxu {d p} (k : d<NC) (a : p ∈ bx c) (b : p ∈ bx d) : c=d := by
  obtain ⟨_,z,u,v⟩ := F.2.2.2.2.2.2.2.2.1
  --> left✝ : 1 < NR;  z : xr 0 = 0;  u : ∀ i < NR, 0 ≤ xr i ∧ xr i < xr (i + 1) ∧ (i = 0 ∨ 0 < xr i)
  --> v : ∀ i < NZ, xz i < xz (i + 1)
  exact Nat.ext_div_modEq (uniq v (cij F h).2 (cij F k).2 a.2 b.2) (uniq (fun i n => (u i n).2.1) (cij F h).1 (cij F k).1 a.1 b.1)
lemma pcv {x} (m : rz x ∈ bx c) (v) : pc v x=v c := by
  rw [pc,sum_eq_single_of_mem c (mem_range.2 h) fun d n e => Set.indicator_of_notMem (s:=rz ⁻¹' bx d) (fun q => e (bxu F (mR n) h q m)) _]; /-> ⊢ (rz ⁻¹' bx c).indicator (fun x => v c) x = v c -/ exact Set.indicator_of_mem (by exact m) _
lemma cint (G : Space → ℝ) (I : IntegrableOn G (rz ⁻¹' bx c)) (H : ℝ×ℝ → ℝ → ℝ) (k : Continuous fun q : (ℝ×ℝ)×ℝ => H q.1 q.2) (e : ∀ p ∈ bx c, ∀ t ∈ Set.Ioo (-π) π, G (cyl p t)=H p t) : ∫ x in rz ⁻¹' bx c, G x=∫ p, ∫ t, H p t ∂TH ∂cm c := by
  obtain ⟨a,b,d,_⟩ := cgr F h
  --> a : 0 ≤ xr (c % NR);  b : xr (c % NR) < xr (c % NR + 1);  d : xz (c / NR) < xz (c / NR + 1)
  --> right✝ : c % NR = 0 ↔ xr (c % NR) = 0
  have P : -π≤π := by linarith [pi_pos]
  have C (a b : ℝ) : Cpt (volume.restrict (Set.Ioc a b)) := {k:=⟨Set.Icc a b,isCompact_Icc,(ae_restrict_mem measurableSet_Ioc).mono fun _ h => ⟨h.1.le,h.2⟩⟩}
  trans ∫ q in Set.Ioc (xr (c%NR)) (xr (c%NR+1)) ×ˢ Set.Ioo (-π) π, q.1*∫ z in Set.Ioc (xz (c/NR)) (xz (c/NR+1)), H (q.1,z) q.2
  --> ⊢ ∫ (x : Space) in rz ⁻¹' bx c, G x = ∫ (q : ℝ × ℝ) in Set.Ioc (xr (c % NR)) (xr (c % NR + 1)) ×ˢ Set.Ioo (-π) π, q.1 * ∫ (z : ℝ) in Set.Ioc (xz (c / NR)) (xz (c / NR + 1)), H (q.1, z) q.2
  · rw [← integral_indicator (bxm c),← spm.1.integral_comp spm.2,Measure.volume_eq_prod ℂ,integral_prod _ (by exact (spm.1.integrable_comp_emb spm.2).2 (I.integrable_indicator (bxm c))),← Complex.integral_comp_polarCoord_symm]
    --> ⊢ ∫ (p : ℝ × ℝ) in polarCoord.target, p.1 • ∫ (y : ℝ), (rz ⁻¹' bx c).indicator G (sp (↑Complex.polarCoord.symm p, y)) = …
    have s (q : ℝ×ℝ) (z) : sp (Complex.polarCoord.symm q,z)=cyl (q.1,z) q.2 := (cyls (q.1,z) q.2).symm
    simp only [s]
    --> ⊢ ∫ (p : ℝ × ℝ) in polarCoord.target, p.1 • ∫ (y : ℝ), (rz ⁻¹' bx c).indicator G (cyl (p.1, y) p.2) = …
    refine (setIntegral_eq_of_subset_of_forall_diff_eq_zero polarCoord.open_target.measurableSet ?_ ?_).trans (setIntegral_congr_fun (measurableSet_Ioc.prod measurableSet_Ioo) ?_)
    --> ⊢ Set.Ioc (xr (c % NR)) (xr (c % NR + 1)) ×ˢ Set.Ioo (-π) π ⊆ polarCoord.target
    · exact fun q m => ⟨a.trans_lt m.1.1,m.2⟩
    --> ⊢ ∀ x ∈ polarCoord.target \ …, x.1 • ∫ (y : ℝ), (rz ⁻¹' bx c).indicator G (cyl (x.1, y) x.2) = 0
    · intro q m
      --> q : ℝ × ℝ;  m : q ∈ polarCoord.target \ Set.Ioc (xr (c % NR)) (xr (c % NR + 1)) ×ˢ Set.Ioo (-π) π
      --> ⊢ q.1 • ∫ (y : ℝ), (rz ⁻¹' bx c).indicator G (cyl (q.1, y) q.2) = 0
      have (z : ℝ) : cyl (q.1,z) q.2 ∉ rz ⁻¹' bx c := by rw [Set.mem_preimage,rzc (by exact m.1.1)]; /-> ⊢ (q.1, z) ∉ bx c -/ exact fun n => m.2 ⟨n.1,m.1.2⟩
      simp [Set.indicator_of_notMem (this _)]
    --> ⊢ Set.EqOn (fun x => x.1 • ∫ (y : ℝ), (rz ⁻¹' bx c).indicator G (cyl (x.1, y) x.2)) (fun q => …) (Set.Ioc (xr (c % NR)) (xr (c % NR + 1)) ×ˢ Set.Ioo (-π) π)
    intro q m; simp only [smul_eq_mul]; rw [← integral_indicator measurableSet_Ioc]; congr 2; ext z
    --> q : ℝ × ℝ;  m : q ∈ Set.Ioc (xr (c % NR)) (xr (c % NR + 1)) ×ˢ Set.Ioo (-π) π;  z : ℝ
    --> ⊢ (rz ⁻¹' bx c).indicator G (cyl (q.1, z) q.2) = (Set.Ioc (xz (c / NR)) (xz (c / NR + 1))).indicator (fun z => H (q.1, z) q.2) z
    have r := rzc (p:=(q.1,z)) (a.trans_lt m.1.1) q.2
    --> r : rz (cyl (q.1, z) q.2) = (q.1, z)
    by_cases n : z ∈ Set.Ioc (xz (c/NR)) (xz (c/NR+1))
    --> n : z ∈ Set.Ioc (xz (c / NR)) (xz (c / NR + 1))
    · rw [Set.indicator_of_mem n,Set.indicator_of_mem (by rw [Set.mem_preimage,r]; exact ⟨m.1,n⟩),e (q.1,z) ⟨m.1,n⟩ _ m.2]
    --> n : z ∉ Set.Ioc (xz (c / NR)) (xz (c / NR + 1))
    rw [Set.indicator_of_notMem n,Set.indicator_of_notMem (by rw [Set.mem_preimage,r]; exact fun o => n o.2)]
  --> ⊢ ∫ (q : ℝ × ℝ) in Set.Ioc (xr (c % NR)) (xr (c % NR + 1)) ×ˢ Set.Ioo (-π) π, q.1 * ∫ (z : ℝ) in Set.Ioc (xz (c / NR)) (xz (c / NR + 1)), H (q.1, z) q.2 = …
  rw [Measure.volume_eq_prod,← Measure.prod_restrict,restrict_Ioo_eq_restrict_Ioc,← (fub _ _ _ _).2,← (fub _ _ (fun p => ∫ t, H p t ∂TH)).2,(wR a b).2,intervalIntegral.integral_of_le b.le]; swap; /-> ⊢ Continuous fun q => q.1 * ∫ (z : ℝ) in Set.Ioc (xz (c / NR)) (xz (c / NR + 1)), H (q.1, z) q.2 -/ fp
  --> ⊢ ∫ (x : ℝ) in …, (fun x => ∫ (y : ℝ) in Set.Ioc (-π) π, (x, y).1 * ∫ (z : ℝ) in …, H ((x, y).1, z) (x, y).2 ∂volume) x ∂volume = ∫ (x : ℝ) in Set.Ioc (xr (c % NR)) (xr (c % NR + 1)), (fun x => 2 * π * x) x * ∫ (y : ℝ), ∫ (t : ℝ), H (x, y) t ∂TH ∂muZ (c / NR) ∂volume
  congr 1; ext r; simp only [(wZ d).2,THi,one_mul,intervalIntegral.integral_of_le d.le,intervalIntegral.integral_of_le P,integral_const_mul]
  --> r : ℝ
  --> ⊢ r * ∫ (a : ℝ) in Set.Ioc (-π) π, ∫ (z : ℝ) in …, H (r, z) a ∂volume = 2 * π * r * ((2 * π)⁻¹ * ∫ (a : ℝ) in Set.Ioc (xz (c / NR)) (xz (c / NR + 1)), ∫ (t : ℝ) in Set.Ioc (-π) π, H (r, a) t ∂volume ∂volume)
  rw [integral_integral_swap (ci _ (fun q : ℝ×ℝ => H (r,q.2) q.1)).1]; /-> ⊢ r * ∫ (y : ℝ) in …, ∫ (x : ℝ) in Set.Ioc (-π) π, H (r, y) x ∂volume = … -/ fs
end
lemma cint2 (F : Facts) (G : Space → ℝ) (I : IntegrableOn G BX) (H : ℕ → ℝ×ℝ → ℝ → ℝ) (k : ∀ c, Continuous fun q : (ℝ×ℝ)×ℝ => H c q.1 q.2) (e : ∀ c p t, 0< p.1 → (∀ v, pc v (cyl p t)=v c) → (ze (cyl p t)).arg=t → G (cyl p t)=H c p t) : ∫ x in BX, G x=∑ c ∈ range NC, ∫ p, ∫ t, H c p t ∂TH ∂cm c := by
  have J (c) (n : c ∈ range NC) : IntegrableOn G (rz ⁻¹' bx c) := I.mono_set fun x m => BXm.2 ⟨c,mR n,m⟩
  rw [BX,integral_biUnion_finset _ (fun c _ => bxm c) (fun c n d m e => Set.disjoint_left.2 fun x a b => e (bxu F (mR n) (mR m) a b)) J]
  --> ⊢ ∑ i ∈ range NC, ∫ (x : Space) in rz ⁻¹' bx i, G x ∂volume = …
  sc c n; refine cint F (mR n) G (J c n) _ (k c) fun p m t o => ?_
  --> c : ℕ;  n : c ∈ range NC;  p : ℝ × ℝ;  m : p ∈ bx c;  t : ℝ;  o : t ∈ Set.Ioo (-π) π
  --> ⊢ G (cyl p t) = H c p t
  have q := bxp F (mR n) m; /-> q : 0 < p.1 -/ exact e c p t q (pcv F (mR n) (by rwa [rzc q])) (argc q o)
lemma argb {u} (h : BM u) : BM fun x => u (ze x).arg := h.comp (Complex.measurable_arg.comp zec.measurable)
lemma bci {S : Set Space} (K : IsCompact S) {u G : Space → ℝ} (b : BM u) (g : Continuous G) : IntegrableOn (fun x => u x*G x) S := by
  obtain ⟨m,C,b⟩ := b; /-> m : Measurable u;  C : ℝ;  b : ∀ (x : Space), |u x| ≤ C -/ exact Integrable.bdd_mul (c:=C) (g.continuousOn.integrableOn_compact K) m.aestronglyMeasurable (.of_forall b)
lemma pint (F : Facts) {S} (K : IsCompact S) (s : BX ⊆ S) (v) {u G} (a : Continuous u) (b : BM u) (g : Continuous G) : HI (volume.restrict S) (fun x => pc v x*u (ze x).arg*G x) (∑ c ∈ range NC, v c*∫ p, Ph u G p ∂cm c) := by
  have I := bci K ((pcb v).mul (argb b)) g
  --> I : IntegrableOn (fun x => pc v x * u (ze x).arg * G x) S volume
  refine ⟨I,?_⟩
  --> ⊢ ∫ (x : Space) in S, … x = ∑ c ∈ range NC, v c * ∫ (p : ℝ × ℝ), Ph u G p ∂cm c
  rw [setIntegral_eq_of_subset_of_forall_diff_eq_zero K.measurableSet s fun x m => by simp [pc0 m.2],cint2 F _ (I.mono_set s) (fun c p t => v c*(u t*G (cyl p t))) (fun c => by fp) fun c p t _ a b => by rw [a,b,mul_assoc]]
  --> ⊢ ∑ c ∈ range NC, ∫ (p : ℝ × ℝ), ∫ (t : ℝ), v c * (u t * G (cyl p t)) ∂TH ∂cm c = …
  simp only [Ph,integral_const_mul]
end
noncomputable section
open MeasureTheory Finset Numerics Real
def mn (c : ℕ) (f : ℝ×ℝ → ℝ) := (∫ p, f p ∂cm c)/vol c
def Vr (c : ℕ) (f : ℝ×ℝ → ℝ) := ∫ p, f p^2 ∂cm c-vol c*mn c f^2
def ep (m p : ℕ) := eg m (je m (cl m p)) (ac m p)
@[fun_prop] lemma epc (m p) : Continuous (ep m p) := egc _ _ _
lemma amg {I A B : ℝ} (h : I^2≤A*B) (a : 0≤A) (b : 0≤B) : -(A+B)≤2*I := (abs_le_of_sq_le_sq' (by linarith [sq_nonneg (A-B)]) (by ps)).1
structure Enc (c : ℕ) (U : ℝ×ℝ → ℝ) (M S L : ℝ) : Prop where
  a : Continuous U
  b : HI (cm c) U (vol c*M)
  l : ∀ p ∈ bx c, L≤U p
  s : ∀ f, Continuous f → ∀ t, -(S*(vol c*t^2+Vr c f))≤2*t*(∫ p, U p*f p ∂cm c-vol c*M*mn c f)
lemma Enc.add {c U M S L U' M' S' L'} (h : Enc c U M S L) (k : Enc c U' M' S' L') : Enc c (fun p => U p+U' p) (M+M') (S+S') (L+L') := by
  refine ⟨h.a.add k.a,(h.b.add k.b).cg (fun _ => rfl) (by ring),fun p m => add_le_add (h.l p m) (k.l p m),fun f d t => ?_⟩
  --> f : ℝ × ℝ → ℝ;  d : Continuous f;  t : ℝ
  --> ⊢ -((S + S') * (vol c * t ^ 2 + Vr c f)) ≤ 2 * t * (∫ (p : ℝ × ℝ), (U p + U' p) * f p ∂cm c - vol c * (M + M') * mn c f)
  have := h.a; have := k.a
  --> this✝ : Continuous U;  this : Continuous U'
  simp only [add_mul]; rw [((ci (cm c) fun p => U p*f p).add (ci _ fun p => U' p*f p)).2]; /-> ⊢ -(S * (vol c * t ^ 2 + Vr c f) + S' * (vol c * t ^ 2 + Vr c f)) ≤ 2 * t * (∫ (x : ℝ × ℝ), U x * f x ∂cm c + ∫ (x : ℝ × ℝ), U' x * f x ∂cm c - vol c * (M + M') * mn c f) -/ linarith [h.s f d t,k.s f d t]
def Uc (c : ℕ) (q : ℝ×ℝ) := U0 c+∑ p ∈ range (NP 0), HC p*ch 0 p c*ep 0 p q+∑ a ∈ range 5, ∑ j ∈ range (gn 2-1), -ZC a*gc 2 (j+1)*eg 0 (ga 2 (j+1)) (ZP a) q
@[fun_prop] lemma Ucc (c) : Continuous (Uc c) := by unfold Uc; /-> ⊢ Continuous fun q => U0 c + ∑ p ∈ range (NP 0), HC p * ch 0 p c * ep 0 p q + ∑ a ∈ range 5, ∑ j ∈ range (gn 2 - 1), -ZC a * gc 2 (j + 1) * eg 0 (ga 2 (j + 1)) (ZP a) q -/ fp
lemma g0p (F : Facts) (k) (h : k< gn 0) : 0< ga 0 k ∧ 0< gc 0 k := by have a := F.1 0 (by omega) k h; have b := (F.2.2.1 0 (by omega)).2.1 k h; /-> a : 0 < gc 0 k ∧ 0 ≤ ga 0 k;  b : 1 ≤ 2 * ga 0 k * gr NG ^ 2 -/ exact ⟨a.2.lt_of_ne fun e => by rw [← e] at b; norm_num at b,a.1⟩
lemma g2p (F : Facts) (k) (h : k< gn 2-1) : 0< ga 2 (k+1) := F.2.2.2.2.2.2.2.2.2.1.2.2.2 k h
lemma jep (F : Facts) {m p} (a : m<6) (b : p<NP m) : 0< je m (cl m p) := by
  obtain ⟨_,u,v,_⟩ := (F.2.2.2.2.2.2.1 m a).1 p b; have := (g0p F _ u).1; unfold je ja; /-> left✝ : cl m p < NJ m;  u : jk m (cl m p) < gn 0;  v : 0 < jb m (cl m p);  right✝ : 0 < rg m p;  this : 0 < ga 0 (jk m (cl m p))  ⊢ 0 < 2 * ga 0 (jk m (cl m p)) * jb m (cl m p) / (2 * ga 0 (jk m (cl m p)) + jb m (cl m p)) -/ ps
section
variable (F : Facts) {c : ℕ} (h : c<NC) {f e : ℝ×ℝ → ℝ}
include F h
lemma mni (a : Continuous f) : HI (cm c) f (vol c*mn c f) := (ci _ f).cg (fun _ => rfl) (by have := volp F h; unfold mn; /-> this : 0 < vol c  ⊢ vol c * ((∫ (p : ℝ × ℝ), f p ∂cm c) / vol c) = ∫ (x : ℝ × ℝ), f x ∂cm c -/ fs)
lemma covi (a : Continuous f) (b : Continuous e) (x) : HI (cm c) (fun p => (e p-x)*(f p-mn c f)) (∫ p, e p*f p ∂cm c-vol c*mn c e*mn c f) :=
  ((((ci (cm c) fun p => e p*f p).sub ((mni F h a).mul x)).sub ((mni F h b).mul (mn c f))).add ((cm1 F h).mul (x*mn c f))).cg (fun _ => by ring) (by ring)
lemma Vri (a : Continuous f) : HI (cm c) (fun p => (f p-mn c f)^2) (Vr c f) := (covi F h a a (mn c f)).cg (fun _ => sq _) (by simp only [Vr,sq,mul_assoc])
lemma Vrp (a : Continuous f) : 0≤Vr c f := (Vri F h a).pos fun _ => sq_nonneg _
lemma egv (m z w) {b} (p : 0< b) (a : Continuous f) : let x := mr m b (c%NR)*mz b z (c/NR); let v := va w x (mr (2*m) (2*b) (c%NR)*mz (2*b) z (c/NR)); 0≤ v ∧ (w*(∫ p, eg m b z p*f p ∂cm c-vol c*x*mn c f))^2≤ vol c*v*Vr c f := by
  intro x v; have V := volp F h; have k := egc m b z
  --> x v : ℝ;  V : 0 < vol c;  k : Continuous (eg m b z)
  --> ⊢ 0 ≤ v ∧ (w * (∫ (p : ℝ × ℝ), eg m b z p * f p ∂cm c - vol c * x * mn c f)) ^ 2 ≤ vol c * v * Vr c f
  have X : mn c (eg m b z)=x := by rw [mn,(egi F h m z p).2]; simp only [x]; /-> ⊢ vol c * (mr m b (c % NR) * mz b z (c / NR)) / vol c = mr m b (c % NR) * mz b z (c / NR) -/ fs
  have Y := (egi F h (2*m) z (b:=2*b) (by ps)).cg (g:=fun q => eg m b z q^2) (fun q => by simp only [eg,mul_pow,← exp_nat_mul]; ring_nf) rfl
  --> Y : HI (cm c) (fun q => eg m b z q ^ 2) (vol c * (mr (2 * m) (2 * b) (c % NR) * mz (2 * b) z (c / NR)))
  have Z : vol c*v=w^2*Vr c (eg m b z) := by rw [Vr,Y.2,X]; simp only [v,va]; /-> ⊢ vol c * (w * w * (mr (2 * m) (2 * b) (c % NR) * mz (2 * b) z (c / NR) - x * x)) = w ^ 2 * (vol c * (mr (2 * m) (2 * b) (c % NR) * mz (2 * b) z (c / NR)) - vol c * x ^ 2) -/ ring
  have := Vrp F h k
  --> this : 0 ≤ Vr c (eg m b z)
  refine ⟨nonneg_of_mul_nonneg_right (by rw [Z]; ps) V,?_⟩
  --> ⊢ (w * (∫ (p : ℝ × ℝ), eg m b z p * f p ∂cm c - vol c * x * mn c f)) ^ 2 ≤ vol c * v * Vr c f
  have C := ccs (cm c) (fun q => eg m b z q-mn c (eg m b z)) (fun q => f q-mn c f) (by fp) (by fp)
  --> C : (∫ (x : ℝ × ℝ), (eg m b z x - mn c (eg m b z)) * (f x - mn c f) ∂cm c) ^ 2 ≤ (∫ (x : ℝ × ℝ), (eg m b z x - mn c (eg m b z)) ^ 2 ∂cm c) * ∫ (x : ℝ × ℝ), (f x - mn c f) ^ 2 ∂cm c
  rw [(covi F h a k _).2,(Vri F h k).2,(Vri F h a).2,X] at C; rw [Z,mul_pow,mul_assoc (w^2)]; /-> C : (∫ (p : ℝ × ℝ), eg m b z p * f p ∂cm c - vol c * x * mn c f) ^ 2 ≤ Vr c (eg m b z) * Vr c f  ⊢ w ^ 2 * (∫ (p : ℝ × ℝ), eg m b z p * f p ∂cm c - vol c * x * mn c f) ^ 2 ≤ w ^ 2 * (Vr c (eg m b z) * Vr c f) -/ gcongr
lemma Enk (u) : Enc c (fun _ => u) u 0 u := ⟨by fp,((cm1 F h).mul u).cg (by simp) (by ring),by simp,fun f a t => by rw [((mni F h a).mul u).2]; /-> ⊢ -(0 * (vol c * t ^ 2 + Vr c f)) ≤ 2 * t * (u * (vol c * mn c f) - vol c * u * mn c f) -/ linarith⟩
lemma Ens (n) {U : ℕ → _} {M S L : ℕ → ℝ} (k : ∀ i< n, Enc c (U i) (M i) (S i) (L i)) : Enc c (fun p => ∑ i ∈ range n, U i p) (∑ i ∈ range n, M i) (∑ i ∈ range n, S i) (∑ i ∈ range n, L i) := by
  induction n with
  --> k : ∀ i < 0, Enc c (U i) (M i) (S i) (L i)
  --> ⊢ Enc c (fun p => ∑ i ∈ range 0, U i p) (∑ i ∈ range 0, M i) (∑ i ∈ range 0, S i) (∑ i ∈ range 0, L i)
  | zero => simpa using Enk F h 0
  --> I : (∀ i < n, Enc c (U i) (M i) (S i) (L i)) → Enc c (fun p => ∑ i ∈ range n, U i p) (∑ i ∈ range n, M i) (∑ i ∈ range n, S i) (∑ i ∈ range n, L i)
  --> k : ∀ i < n + 1, Enc c (U i) (M i) (S i) (L i)
  --> ⊢ Enc c (fun p => ∑ i ∈ range (n + 1), U i p) (∑ i ∈ range (n + 1), M i) (∑ i ∈ range (n + 1), S i) (∑ i ∈ range (n + 1), L i)
  | succ n I => simp only [sum_range_succ]; /-> ⊢ Enc c (fun p => ∑ i ∈ range n, U i p + U n p) (∑ i ∈ range n, M i + M n) (∑ i ∈ range n, S i + S n) (∑ i ∈ range n, L i + L n) -/ exact (I fun i l => k i (by omega)).add (k n (by omega))
lemma Eng (w z) {b} (p : 0< b) : Enc c (fun q => w*eg 0 b z q) (w*(mr 0 b (c%NR)*mz b z (c/NR))) (sd w (mr 0 b (c%NR)*mz b z (c/NR)) (mr 0 (2*b) (c%NR)*mz (2*b) z (c/NR))) (low w b z c) := by
  refine ⟨by fp,((egi F h 0 z p).mul w).cg (fun _ => rfl) (by ring),fun q ⟨⟨m1,m2⟩,m3,m4⟩ => ?_,fun f a t => ?_⟩
  --> q : ℝ × ℝ;  x✝ : q ∈ bx c;  m1 : xr (c % NR) < q.1;  m2 : q.1 ≤ xr (c % NR + 1)
  --> m3 : xz (c / NR) < q.2;  m4 : q.2 ≤ xz (c / NR + 1)  ⊢ low w b z c ≤ w * eg 0 b z q
  · have r := (cgr F h).1
    --> r : 0 ≤ xr (c % NR)
    have X {s t : ℝ} (l : s≤ t) : exp (-b*t)≤ exp (-b*s) := exp_le_exp.2 (by nlinarith only [l,p])
    simp only [low,eg,pow_zero,one_mul]; rcases le_total w 0 with u|u
    --> u : w ≤ 0
    --> ⊢ min (w * rexp (-b * (xr (c % NR) ^ 2 + max 0 (max (xz (c / NR) - z) (z - xz (c / NR + 1))) * max 0 (max (xz (c / NR) - z) (z - xz (c / NR + 1)))))) (w * rexp (-b * (xr (c % NR + 1) ^ 2 + max ((xz (c / NR) - z) * (xz (c / NR) - z)) ((z - xz (c / NR + 1)) * (z - xz (c / NR + 1)))))) ≤ w * rexp (-b * (q.1 ^ 2 + (q.2 - z) ^ 2))
    · refine min_le_of_left_le (mul_le_mul_of_nonpos_left (X (add_le_add (by gcongr) ?_)) u)
      --> ⊢ … ≤ (q.2 - z) ^ 2
      rw [← sq,← sq_abs (q.2-z)]; /-> ⊢ max 0 (max (xz (c / NR) - z) (z - xz (c / NR + 1))) ^ 2 ≤ |q.2 - z| ^ 2 -/ refine pow_le_pow_left₀ (by simp) (max_le (by simp) (max_le ?_ ?_)) 2 <;> linarith [le_abs_self (q.2-z),neg_le_abs (q.2-z)]
    --> u : 0 ≤ w
    --> ⊢ min (w * rexp (-b * (xr (c % NR) ^ 2 + max 0 (max (xz (c / NR) - z) (z - xz (c / NR + 1))) * max 0 (max (xz (c / NR) - z) (z - xz (c / NR + 1)))))) (w * rexp (-b * (xr (c % NR + 1) ^ 2 + max ((xz (c / NR) - z) * (xz (c / NR) - z)) ((z - xz (c / NR + 1)) * (z - xz (c / NR + 1)))))) ≤ w * rexp (-b * (q.1 ^ 2 + (q.2 - z) ^ 2))
    refine min_le_of_right_le (mul_le_mul_of_nonneg_left (X (add_le_add (by nlinarith) ?_)) u)
    --> ⊢ (q.2 - z) ^ 2 ≤ max ((xz (c / NR) - z) * (xz (c / NR) - z)) ((z - xz (c / NR + 1)) * (z - xz (c / NR + 1)))
    rcases le_total q.2 z with v|v; exact le_max_of_le_left (by nlinarith); /-> v : z ≤ q.2 -/ exact le_max_of_le_right (by nlinarith)
  --> f : ℝ × ℝ → ℝ;  a : Continuous f;  t : ℝ
  --> ⊢ -(sd w (mr 0 b (c % NR) * mz b z (c / NR)) … * (vol c * t ^ 2 + Vr c f)) ≤ 2 * t * (∫ (p : ℝ × ℝ), w * eg 0 b z p * f p ∂cm c - vol c * (w * (mr 0 b (c % NR) * mz b z (c / NR))) * mn c f)
  obtain ⟨u,v⟩ := egv F h 0 z w p a; simp only [mul_zero] at u v; unfold sd
  --> u : 0 ≤ va w (mr 0 b (c % NR) * mz b z (c / NR)) (mr 0 (2 * b) (c % NR) * mz (2 * b) z (c / NR))
  --> v : (w * (∫ (p : ℝ × ℝ), eg 0 b z p * f p ∂cm c - vol c * (mr 0 b (c % NR) * mz b z (c / NR)) * mn c f)) ^ 2 ≤ vol c * va w (mr 0 b (c % NR) * mz b z (c / NR)) (mr 0 (2 * b) (c % NR) * mz (2 * b) z (c / NR)) * Vr c f
  --> ⊢ -(√(va w (mr 0 b (c % NR) * mz b z (c / NR)) … + 1e-10) * (vol c * t ^ 2 + Vr c f)) ≤ …
  generalize va _ _ _=y at *
  --> y : ℝ;  u : 0 ≤ y;  v : … ≤ vol c * y * Vr c f  ⊢ -(√(y + 1e-10) * (vol c * t ^ 2 + Vr c f)) ≤ …
  have s : 0<√(y+0.0000000001) := by ps
  have l : y≤√(y+0.0000000001)^2 := by rw [sq_sqrt (by ps)]; /-> ⊢ y ≤ y + 1e-10 -/ norm_num
  generalize √(y+0.0000000001)=S at *
  --> S : ℝ;  s : 0 < S;  l : y ≤ S ^ 2  ⊢ -(S * (vol c * t ^ 2 + Vr c f)) ≤ …
  have V := volp F h; have W := Vrp F h a
  --> V : 0 < vol c;  W : 0 ≤ Vr c f
  have v := v.trans (show _≤ vol c*S^2*Vr c f by gcongr)
  --> v : … ≤ vol c * S ^ 2 * Vr c f
  have := amg (I:=t*_) (A:=S*(vol c*t^2)) (B:=S*Vr c f) ((mul_pow _ _ 2).trans_le ((mul_le_mul_of_nonneg_left v (sq_nonneg t)).trans_eq (by ring))) (by ps) (by ps)
  --> this : -(S * (vol c * t ^ 2) + S * Vr c f) ≤ 2 * (t * (w * (∫ (p : ℝ × ℝ), eg 0 b z p * f p ∂cm c - vol c * (mr 0 b (c % NR) * mz b z (c / NR)) * mn c f)))
  simp only [mul_assoc w,integral_const_mul]; /-> ⊢ -(S * (vol c * t ^ 2 + Vr c f)) ≤ 2 * t * (w * ∫ (a : ℝ × ℝ), eg 0 b z a * f a ∂cm c - …) -/ linarith
lemma EnU : Enc c (Uc c) (UM c) (US c) (UL c) := by
  have := ((Enk F h (U0 c)).add (Ens F h (NP 0) fun p n => Eng F h (HC p*ch 0 p c) (ac 0 p) (jep F (by omega) n))).add (Ens F h 5 fun a _ => Ens F h (gn 2-1) fun j n => Eng F h (-ZC a*gc 2 (j+1)) (ZP a) (g2p F j n))
  rw [zero_add] at this; exact this
lemma dfc {m} (n : m<6) (a : Continuous f) (β : ℕ → ℝ) : ∑ p ∈ range (NP m), (β p*ch m p c*AM m c p 0*mn c f*vol c-β p^2*rg m p*vol c)-SV m c*Vr c f≤∑ p ∈ range (NP m), β p*ch m p c*∫ q, ep m p q*f q ∂cm c := by
  rw [SV,sum_mul,← sum_sub_distrib]; refine sum_le_sum fun p o => ?_
  --> p : ℕ;  o : p ∈ range (NP m)
  --> ⊢ … - β p ^ 2 * rg m p * vol c - va (ch m p c) (AM m c p 0) (AM m c p 1) / (4 * rg m p) * Vr c f ≤ …
  have r := ((F.2.2.2.2.2.2.1 m n).1 p (mR o)).2.2.2; have V := volp F h; have W := Vrp F h a
  --> r : 0 < rg m p;  V : 0 < vol c;  W : 0 ≤ Vr c f
  obtain ⟨u,v⟩ : 0≤ va (ch m p c) (AM m c p 0) (AM m c p 1) ∧ (ch m p c*(∫ q, ep m p q*f q ∂cm c-vol c*AM m c p 0*mn c f))^2≤ vol c*va (ch m p c) (AM m c p 0) (AM m c p 1)*Vr c f := egv F h m (ac m p) (ch m p c) (jep F n (mR o)) a
  generalize va _ _ _=y at *
  --> y : ℝ;  u : 0 ≤ y
  --> v : (ch m p c * (∫ (q : ℝ × ℝ), ep m p q * f q ∂cm c - vol c * AM m c p 0 * mn c f)) ^ 2 ≤ vol c * y * Vr c f
  --> ⊢ … - y / (4 * rg m p) * Vr c f ≤ …
  have := amg (I:=β p/2*_) (A:=β p^2*rg m p*vol c) (B:=y/(4*rg m p)*Vr c f) ((mul_pow _ _ 2).trans_le ((mul_le_mul_of_nonneg_left v (sq_nonneg _)).trans_eq (by fs))) (by ps) (by ps)
  --> this : -(β p ^ 2 * rg m p * vol c + y / (4 * rg m p) * Vr c f) ≤ 2 * (β p / 2 * (ch m p c * (∫ (q : ℝ × ℝ), ep m p q * f q ∂cm c - vol c * AM m c p 0 * mn c f)))
  linarith
end
def fR (f : ℝ×ℝ → ℝ) (s c : ℕ) := (∫ y, f (xr (c%NR+s),y) ∂muZ (c/NR))/vz (c/NR)
def fZ (f : ℝ×ℝ → ℝ) (s c : ℕ) := (∫ x, f (x,xz (c/NR+s)) ∂muR (c%NR))/vr (c%NR)
def SW (m c : ℕ) := SV m c+if m=0 then ∑ n ∈ range 6, mult n*SV n c else 0
def Dn (m : ℕ) (f r z : ℝ×ℝ → ℝ) (c : ℕ) (p : ℝ×ℝ) := KA*(r p^2+z p^2)+Uc c p*f p^2+KA*(m:ℝ)^2*(2*(2*mn c f/(xr (c%NR)^2+xr (c%NR+1)^2))*f p-(2*mn c f/(xr (c%NR)^2+xr (c%NR+1)^2))^2*p.1^2)
lemma cel (F : Facts) {c m f r z} (h : c<NC) (n : m<6) (G : Gd f r z) : DD m c*mn c f^2+(K0 c*(fR f 0 c-mn c f)^2+K1 c*(fR f 1 c-mn c f)^2)+(K2 c*(fZ f 0 c-mn c f)^2+K2 c*(fZ f 1 c-mn c f)^2)+SW m c*Vr c f≤∫ p, Dn m f r z c p ∂cm c := by
  have a := G.a; have := G.b; have := G.c
  --> a : Continuous f;  this✝ : Continuous r;  this : Continuous z
  obtain ⟨-,t,l,p1,p2,-,-,-,-,L⟩ := F.2.2.2.2.2.2.2.2.2.2.1 c h
  --> t : 0 < tau c;  l : 0 ≤ lam c;  p1 : 0 ≤ fr c;  p2 : 0 ≤ fz c
  --> L : ∀ m < 6, (US c * tau c - UL c + SV m c + if m = 0 then ∑ n ∈ range 6, mult n * SV n c else 0) ≤ lam c
  obtain ⟨g1,g2,g3,g4⟩ := cgr F h; have g5 := g1.trans_lt g2
  --> g1 : 0 ≤ xr (c % NR);  g2 : xr (c % NR) < xr (c % NR + 1);  g3 : xz (c / NR) < xz (c / NR + 1)
  --> g4 : c % NR = 0 ↔ xr (c % NR) = 0;  g5 : 0 < xr (c % NR + 1)
  have P : 0≤Pr (c%NR) := by unfold Pr; /-> ⊢ 0 ≤ (xr (c % NR + 1) - xr (c % NR)) ^ 2 / 12 * (1 + xr (c % NR + 1) / (xr (c % NR) + xr (c % NR + 1))) -/ ps
  have A := mul_le_mul_of_nonneg_left (ten1 G (oneR g1 g2 g4) (vms F h).1 (vms F h).2 (vps F h).2 P (mni F h a).2).2 p1
  --> A : fr c * (vz (c / NR) * (k0 (c % NR) * ((∫ (y : ℝ), f (xr (c % NR), y) ∂muZ (c / NR)) / vz (c / NR) - mn c f) ^ 2 + 1 / r1 (c % NR) * ((∫ (y : ℝ), f (xr (c % NR + 1), y) ∂muZ (c / NR)) / vz (c / NR) - mn c f) ^ 2)) ≤ fr c * ∫ (p : ℝ × ℝ), r p ^ 2 ∂(wm (2 * π) 0 (xr (c % NR)) (xr (c % NR + 1))).prod (muZ (c / NR))
  obtain ⟨B,C⟩ := ten2 G (oneR g1 g2 g4) (oneZ g3) (vms F h).1 (vms F h).2 (vps F h).1 (vps F h).2 P (by ps) (mni F h a).2
  replace B := mul_le_mul_of_nonneg_left B l; replace C := mul_le_mul_of_nonneg_left C p2
  have U := EnU F h
  --> U : Enc c (Uc c) (UM c) (US c) (UL c)
  have X := ((Vri F h a).mul (UL c)).ale (((ci (cm c) fun p => Uc c p*f p^2).sub ((ci _ fun p => Uc c p*f p).mul (2*mn c f))).add (U.b.mul (mn c f^2))) ((cmae c).mono fun p o => by linarith only [mul_le_mul_of_nonneg_right (U.l p o) (sq_nonneg (f p-mn c f))])
  --> X : UL c * Vr c f ≤ ∫ (x : ℝ × ℝ), Uc c x * f x ^ 2 ∂cm c - 2 * mn c f * ∫ (x : ℝ × ℝ), Uc c x * f x ∂cm c + mn c f ^ 2 * (vol c * UM c)
  have Y : -(US c/tau c*vol c*mn c f^2+US c*tau c*Vr c f)≤2*mn c f*(∫ p, Uc c p*f p ∂cm c-vol c*UM c*mn c f) := le_of_eq_of_le (by fs) ((mul_le_mul_of_nonneg_left (U.s f a (mn c f/tau c)) t.le).trans_eq (by fs))
  have Z := mul_le_mul_of_nonneg_right (L m n) (Vrp F h a)
  --> Z : (US c * tau c - UL c + SV m c + if m = 0 then ∑ n ∈ range 6, mult n * SV n c else 0) * Vr c f ≤ lam c * Vr c f
  have W := (((mni F h a).mul (2*(2*mn c f/(xr (c%NR)^2+xr (c%NR+1)^2)))).sub ((cm2 F h).mul ((2*mn c f/(xr (c%NR)^2+xr (c%NR+1)^2))^2))).cg (b:=vol c*mn c f^2*(2/(xr (c%NR)^2+xr (c%NR+1)^2))) (fun _ => rfl) (by fs)
  --> W : HI (cm c) (fun x => 2 * (2 * mn c f / (xr (c % NR) ^ 2 + xr (c % NR + 1) ^ 2)) * f x - (2 * mn c f / (xr (c % NR) ^ 2 + xr (c % NR + 1) ^ 2)) ^ 2 * x.1 ^ 2) (vol c * mn c f ^ 2 * (2 / (xr (c % NR) ^ 2 + xr (c % NR + 1) ^ 2)))
  unfold Dn; rw [(((((ci (cm c) fun p => r p^2).add (ci _ fun p => z p^2)).mul KA).add (ci _ fun p => Uc c p*f p^2)).add (W.mul (KA*(m:ℝ)^2))).2]
  --> ⊢ … ≤ KA * (∫ (x : ℝ × ℝ), r x ^ 2 ∂cm c + ∫ (x : ℝ × ℝ), z x ^ 2 ∂cm c) + ∫ (x : ℝ × ℝ), Uc c x * f x ^ 2 ∂cm c + KA * ↑m ^ 2 * (vol c * mn c f ^ 2 * (2 / (xr (c % NR) ^ 2 + xr (c % NR + 1) ^ 2)))
  simp only [DD,K0,K1,K2,fR,fZ,SW,Vr,fr,fz,Pz,vol,vz,cm,muR,muZ,add_zero] at A B C X Y Z ⊢
  --> Z : … * (∫ (p : ℝ × ℝ), f p ^ 2 ∂(wm (2 * π) 0 (xr (c % NR)) (xr (c % NR + 1))).prod (wm 0 1 (xz (c / NR)) (xz (c / NR + 1))) - vr (c % NR) * (xz (c / NR + 1) - xz (c / NR)) * mn c f ^ 2) ≤ lam c * (∫ (p : ℝ × ℝ), f p ^ 2 ∂(wm (2 * π) 0 (xr (c % NR)) (xr (c % NR + 1))).prod (wm 0 1 (xz (c / NR)) (xz (c / NR + 1))) - vr (c % NR) * (xz (c / NR + 1) - xz (c / NR)) * mn c f ^ 2)
  --> ⊢ (long)
  linear_combination A+B+C+X+Y+Z
lemma blk (F : Facts) {m f r z} (n : m<6) (G : Gd f r z) : Q0 m (mn · f)+∑ c ∈ range NC, SW m c*Vr c f≤∑ c ∈ range NC, ∫ p, Dn m f r z c p ∂cm c := by
  refine le_trans ?_ (sum_le_sum fun c h => cel F (mR h) n G)
  --> ⊢ … ≤ ∑ i ∈ range NC, (DD m i * mn i f ^ 2 + (K0 i * (fR f 0 i - mn i f) ^ 2 + K1 i * (fR f 1 i - mn i f) ^ 2) + (K2 i * (fZ f 0 i - mn i f) ^ 2 + K2 i * (fZ f 1 i - mn i f) ^ 2) + SW m i * Vr i f)
  have P (c h) := (F.2.2.2.2.2.2.2.2.2.2.1 c h).2.2.2.2.2; have N := NR1 F
  --> P : ∀ c < NC, 0 ≤ K0 c ∧ 0 < K1 c ∧ 0 < K2 c ∧ 0 ≤ 36 * KA + UL c * xr (c % NR + 1) ^ 2 ∧ ∀ m < 6, (US c * tau c - UL c + SV m c + if m = 0 then ∑ n ∈ range 6, mult n * SV n c else 0) ≤ lam c
  --> N : 1 < NR
  rw [sum_add_distrib,sum_add_distrib,sum_add_distrib]
  --> ⊢ … ≤ ∑ x ∈ range NC, DD m x * mn x f ^ 2 + ∑ x ∈ range NC, (K0 x * (fR f 0 x - mn x f) ^ 2 + K1 x * (fR f 1 x - mn x f) ^ 2) + ∑ x ∈ range NC, (K2 x * (fZ f 0 x - mn x f) ^ 2 + K2 x * (fZ f 1 x - mn x f) ^ 2) + ∑ x ∈ range NC, SW m x * Vr x f
  refine add_le_add (add_le_add (add_le_add le_rfl (chle 1 K1 K0 _ _ _ (fun c h => ⟨(P c h).2.1,(P c h).1⟩) fun c => ?_)) (chle NR K2 K2 _ _ _ (fun c h => ⟨(P c h).2.2.1,(P c h).2.2.1.le⟩) fun c => .inr ?_)) le_rfl
  --> c : ℕ  ⊢ K0 (c + 1) = 0 ∨ fR f 1 c = fR f 0 (c + 1)
  · by_cases e : (c+1)%NR=0; /-> e : (c + 1) % NR = 0 -/ simp [K0,k0,e]
    --> e : ¬(c + 1) % NR = 0
    have a := Nat.succ_div_of_mod_ne_zero e
    --> a : (c + 1) / NR = c / NR
    have b : (c+1)%NR=c%NR+1 := by have := Nat.div_add_mod c NR; have u := Nat.div_add_mod (c+1) NR; rw [a] at u; /-> this : NR * (c / NR) + c % NR = c;  u : NR * (c / NR) + (c + 1) % NR = c + 1 -/ omega
    simp [fR,a,b]
  --> c : ℕ  ⊢ fZ f 1 c = fZ f 0 (c + NR)
  simp [fZ,Nat.add_div_right c (show 0<NR by omega)]
end
noncomputable section
open MeasureTheory Finset Numerics Real
def Gk (φ : Space → ℝ) (k) (y : Space) := fderiv ℝ φ y (e3 k)
lemma Gkc {φ} (h : ContDiff ℝ 1 φ) (k) : Continuous (Gk φ k) := (h.continuous_fderiv (by simp)).clm_apply continuous_const
def dR (φ p t) := cos t*Gk φ 0 (cyl p t)+sin t*Gk φ 1 (cyl p t)
def dT (φ p t) := -sin t*Gk φ 0 (cyl p t)+cos t*Gk φ 1 (cyl p t)
lemma chain3 {φ} (h : ContDiff ℝ 1 φ) {a b c : ℝ → ℝ} {a' b' c' t} (A : HasDerivAt a a' t) (B : HasDerivAt b b' t) (C : HasDerivAt c c' t) : HasDerivAt (fun t => φ (a t•e3 0+b t•e3 1+c t•e3 2)) (a'*Gk φ 0 (a t•e3 0+b t•e3 1+c t•e3 2)+b'*Gk φ 1 (a t•e3 0+b t•e3 1+c t•e3 2)+c'*Gk φ 2 (a t•e3 0+b t•e3 1+c t•e3 2)) t := by
  refine ((h.differentiable (by simp) _).hasFDerivAt.comp_hasDerivAt t (((A.smul_const (e3 0)).add (B.smul_const (e3 1))).add (C.smul_const (e3 2)))).congr_deriv ?_
  --> ⊢ (fderiv ℝ φ ((((fun y => a y • e3 0) + fun y => b y • e3 1) + fun y => c y • e3 2) t)) (a' • e3 0 + b' • e3 1 + c' • e3 2) = … + …
  simp [Gk]
def PR (φ n p) := ∫ t, cas n t*dR φ p t ∂TH
lemma PhG {φ} (h : ContDiff ℝ 1 φ) (n) : Gd (Ph (cas n) φ) (PR φ n) (Ph (cas n) (Gk φ 2)) := by
  have a := h.continuous; have b := Gkc h
  --> a : Continuous φ;  b : ∀ (k : Fin 3), Continuous (Gk φ k)
  refine ⟨by fp,?_,by fp,fun x y => ?_,fun y x => ?_⟩
  --> ⊢ Continuous (PR φ n)
  · exact cic TH _ (by unfold dR cyl; /-> ⊢ Continuous fun p => cas n p.2 * (cos p.2 * Gk φ 0 ((p.1.1 * cos p.2) • e3 0 + (p.1.1 * sin p.2) • e3 1 + p.1.2 • e3 2) + sin p.2 * Gk φ 1 ((p.1.1 * cos p.2) • e3 0 + (p.1.1 * sin p.2) • e3 1 + p.1.2 • e3 2)) -/ fp)
  --> x y : ℝ  ⊢ HasDerivAt (fun x => Ph (cas n) φ (x, y)) (PR φ n (x, y)) x
  · refine cid TH (fun x t => cas n t*φ (cyl (x,y) t)) (fun x t => cas n t*dR φ (x,y) t) (by unfold cyl; fp) (by unfold dR cyl; fp) (fun x t => .const_mul _ ?_) x
    --> t : ℝ  ⊢ HasDerivAt (fun x => φ (cyl (x, y) t)) (dR φ (x, y) t) x
    exact (chain3 h ((hasDerivAt_id x).mul_const (cos t)) ((hasDerivAt_id x).mul_const (sin t)) (hasDerivAt_const x y)).congr_deriv (by simp [dR,cyl])
  --> y x : ℝ  ⊢ HasDerivAt (fun y => Ph (cas n) φ (x, y)) (Ph (cas n) (Gk φ 2) (x, y)) y
  refine cid TH (fun y t => cas n t*φ (cyl (x,y) t)) (fun y t => cas n t*Gk φ 2 (cyl (x,y) t)) (by unfold cyl; fp) (by unfold cyl; fp) (fun y t => .const_mul _ ?_) y
  --> t : ℝ  ⊢ HasDerivAt (fun x_1 => φ (cyl (x, x_1) t)) (Gk φ 2 (cyl (x, y) t)) y
  exact (chain3 h (hasDerivAt_const y (x*cos t)) (hasDerivAt_const y (x*sin t)) (hasDerivAt_id y)).congr_deriv (by simp [cyl])
lemma Dnp (F : Facts) {φ} (h : ContDiff ℝ 1 φ) {c p} (o : c<NC) (m : p ∈ bx c) : ∑ n ∈ II, Dn n.natAbs (Ph (cas n) φ) (PR φ n) (Ph (cas n) (Gk φ 2)) c p≤∫ t, (KA*∑ k, Gk φ k (cyl p t)^2+Uc c p*φ (cyl p t)^2) ∂TH := by
  have a := h.continuous; have b := Gkc h; have r := bxp F o m
  --> a : Continuous φ;  b : ∀ (k : Fin 3), Continuous (Gk φ k);  r : 0 < p.1
  have K : 0≤KA := by norm_num [KA]
  have c1 : Continuous (dR φ p) := by unfold dR cyl; /-> ⊢ Continuous fun t => cos t * Gk φ 0 ((p.1 * cos t) • e3 0 + (p.1 * sin t) • e3 1 + p.2 • e3 2) + sin t * Gk φ 1 ((p.1 * cos t) • e3 0 + (p.1 * sin t) • e3 1 + p.2 • e3 2) -/ fp
  have c2 : Continuous (dT φ p) := by unfold dT cyl; /-> ⊢ Continuous fun t => -sin t * Gk φ 0 ((p.1 * cos t) • e3 0 + (p.1 * sin t) • e3 1 + p.2 • e3 2) + cos t * Gk φ 1 ((p.1 * cos t) • e3 0 + (p.1 * sin t) • e3 1 + p.2 • e3 2) -/ fp
  have c3 : Continuous fun t => Gk φ 2 (cyl p t) := by unfold cyl; /-> ⊢ Continuous fun t => Gk φ 2 ((p.1 * cos t) • e3 0 + (p.1 * sin t) • e3 1 + p.2 • e3 2) -/ fp
  have A := angu (g:=fun t => φ (cyl p t)) (h:=fun t => p.1*dT φ p t) (by fp) (fun t => (chain3 h ((hasDerivAt_cos t).const_mul p.1) ((hasDerivAt_sin t).const_mul p.1) (hasDerivAt_const t p.2)).congr_deriv (by unfold dT cyl; ring)) (by simp [cyl]) KA (Uc c p*p.1^2) K (by
    --> ⊢ 0 ≤ 36 * KA + Uc c p * p.1 ^ 2
    have u : 0≤36*KA+UL c*xr (c%NR+1)^2 := (F.2.2.2.2.2.2.2.2.2.2.1 c o).2.2.2.2.2.2.2.2.1
    have v := (EnU F o).l p m; have w := pow_le_pow_left₀ r.le m.1.2 2
    --> v : UL c ≤ Uc c p;  w : p.1 ^ 2 ≤ xr (c % NR + 1) ^ 2
    have := mul_le_mul_of_nonneg_right v (sq_nonneg p.1)
    --> this : UL c * p.1 ^ 2 ≤ Uc c p * p.1 ^ 2
    rcases le_total 0 (UL c) with z|z <;> nlinarith [sq_nonneg p.1])
  --> A : ∑ n ∈ II, (KA * ↑n ^ 2 + Uc c p * p.1 ^ 2) * (∫ (t : ℝ), cas n t * φ (cyl p t) ∂TH) ^ 2 ≤ KA * ∫ (t : ℝ), (p.1 * dT φ p t) ^ 2 ∂TH + Uc c p * p.1 ^ 2 * ∫ (t : ℝ), φ (cyl p t) ^ 2 ∂TH
  simp only [mul_pow,integral_const_mul] at A
  --> A : … ≤ KA * (p.1 ^ 2 * ∫ (a : ℝ), dT φ p a ^ 2 ∂TH) + …
  have B := mul_le_mul_of_nonneg_left (add_le_add (bess c1) (bess c3)) (mul_nonneg (sq_nonneg p.1) K)
  --> B : p.1 ^ 2 * KA * (∑ n ∈ II, (∫ (t : ℝ), cas n t * dR φ p t ∂TH) ^ 2 + ∑ n ∈ II, (∫ (t : ℝ), cas n t * Gk φ 2 (cyl p t) ∂TH) ^ 2) ≤ p.1 ^ 2 * KA * (∫ (t : ℝ), dR φ p t ^ 2 ∂TH + ∫ (t : ℝ), Gk φ 2 (cyl p t) ^ 2 ∂TH)
  have i1 := ci TH (fun t => dR φ p t^2) (by fp); have i2 := ci TH (fun t => dT φ p t^2) (by fp)
  --> i1 : HI TH (fun t => dR φ p t ^ 2) (∫ (x : ℝ), dR φ p x ^ 2 ∂TH)
  --> i2 : HI TH (fun t => dT φ p t ^ 2) (∫ (x : ℝ), dT φ p x ^ 2 ∂TH)
  have i3 := ci TH (fun t => Gk φ 2 (cyl p t)^2) (c3.pow 2); have i4 := ci TH (fun t => φ (cyl p t)^2) (by unfold cyl; /-> i3 : HI TH (fun t => Gk φ 2 (cyl p t) ^ 2) (∫ (x : ℝ), Gk φ 2 (cyl p x) ^ 2 ∂TH)  ⊢ Continuous fun t => φ ((p.1 * cos t) • e3 0 + (p.1 * sin t) • e3 1 + p.2 • e3 2) ^ 2 -/ fp)
  --> i3 : HI TH (fun t => Gk φ 2 (cyl p t) ^ 2) (∫ (x : ℝ), Gk φ 2 (cyl p x) ^ 2 ∂TH)
  --> i4 : HI TH (fun t => φ (cyl p t) ^ 2) (∫ (x : ℝ), φ (cyl p x) ^ 2 ∂TH)
  have I := HI.add (HI.mul (HI.add (HI.add i1 i2) i3) KA) (HI.mul i4 (Uc c p))
  --> I : HI TH (fun x => KA * (dR φ p x ^ 2 + dT φ p x ^ 2 + Gk φ 2 (cyl p x) ^ 2) + Uc c p * φ (cyl p x) ^ 2) (KA * (∫ (x : ℝ), dR φ p x ^ 2 ∂TH + ∫ (x : ℝ), dT φ p x ^ 2 ∂TH + ∫ (x : ℝ), Gk φ 2 (cyl p x) ^ 2 ∂TH) + Uc c p * ∫ (x : ℝ), φ (cyl p x) ^ 2 ∂TH)
  rw [(HI.cg I (g:=fun t => KA*∑ k, Gk φ k (cyl p t)^2+Uc c p*φ (cyl p t)^2) (fun t => by
    --> t : ℝ  ⊢ … = KA * (dR φ p t ^ 2 + dT φ p t ^ 2 + Gk φ 2 (cyl p t) ^ 2) + Uc c p * φ (cyl p t) ^ 2
    simp only [Fin.sum_univ_three,dR,dT]; linear_combination -KA*(Gk φ 0 (cyl p t)^2+Gk φ 1 (cyl p t)^2)*sin_sq_add_cos_sq t) rfl).2]
  --> ⊢ … ≤ KA * (∫ (x : ℝ), dR φ p x ^ 2 ∂TH + ∫ (x : ℝ), dT φ p x ^ 2 ∂TH + ∫ (x : ℝ), Gk φ 2 (cyl p x) ^ 2 ∂TH) + Uc c p * ∫ (x : ℝ), φ (cyl p x) ^ 2 ∂TH
  apply le_of_mul_le_mul_left _ (pow_pos r 2)
  --> ⊢ p.1 ^ 2 * … ≤ p.1 ^ 2 * (… + …)
  refine le_trans ?_ ((add_le_add A B).trans_eq (by ring))
  --> ⊢ … ≤ ∑ n ∈ II, (KA * ↑n ^ 2 + Uc c p * p.1 ^ 2) * (∫ (t : ℝ), cas n t * φ (cyl p t) ∂TH) ^ 2 + p.1 ^ 2 * KA * (∑ n ∈ II, (∫ (t : ℝ), cas n t * dR φ p t ∂TH) ^ 2 + ∑ n ∈ II, (∫ (t : ℝ), cas n t * Gk φ 2 (cyl p t) ∂TH) ^ 2)
  sm; refine sum_le_sum fun n _ => ?_
  --> n : ℤ;  x✝ : n ∈ II  ⊢ p.1 ^ 2 * … ≤ … + p.1 ^ 2 * KA * (… + …)
  have e : (n.natAbs:ℝ)^2=(n:ℝ)^2 := by simp [Nat.cast_natAbs]
  unfold Dn; rw [e]; generalize 2*mn c _/_=t
  --> t : ℝ
  --> ⊢ p.1 ^ 2 * (KA * (PR φ n p ^ 2 + Ph (cas n) (Gk φ 2) p ^ 2) + Uc c p * Ph (cas n) φ p ^ 2 + KA * ↑n ^ 2 * (2 * t * Ph (cas n) φ p - t ^ 2 * p.1 ^ 2)) ≤ …
  have := mul_nonneg (mul_nonneg K (sq_nonneg (n:ℝ))) (sq_nonneg (Ph (cas n) φ p-t*p.1^2))
  --> this : 0 ≤ KA * ↑n ^ 2 * (Ph (cas n) φ p - t * p.1 ^ 2) ^ 2
  unfold Ph PR at *; linarith only [this]
@[fun_prop] lemma efC (n p) : Continuous (ef n p) := by unfold ef Yn Ga; /-> ⊢ Continuous fun x => (om n * ze x ^ n.natAbs).re * rexp (-je n.natAbs (cl n.natAbs p) * ‖x - pt (ac n.natAbs p)‖ ^ 2) -/ fp
lemma efcy (n k) {p : ℝ×ℝ} (h : 0< p.1) (t) : ef n k (cyl p t)=cas n t*ep n.natAbs k p := by
  have z : ze (cyl p t)=p.1*Complex.exp (t*Complex.I) := by apply Complex.ext <;> simp [ze,cyl,e3]
  have y : Yn n (cyl p t)=cas n t*p.1^n.natAbs := by
    rw [Yn,z,mul_pow,← Complex.exp_nat_mul,← Complex.ofReal_pow,mul_left_comm,Complex.re_ofReal_mul,mul_comm]; congr 1
    --> ⊢ (om n * Complex.exp (↑n.natAbs * (↑t * Complex.I))).re = cas n t
    rw [show (n.natAbs:ℂ)*(t*Complex.I)=((n.natAbs*t:ℝ):ℂ)*Complex.I by rw [Complex.ofReal_mul,Complex.ofReal_natCast,mul_assoc],Complex.mul_re,Complex.exp_ofReal_mul_I_re,Complex.exp_ofReal_mul_I_im,Nat.cast_natAbs]
    --> ⊢ (om n).re * cos (↑|n| * t) - (om n).im * sin (↑|n| * t) = cas n t
    by_cases k : 0≤ n
    --> k : 0 ≤ n
    · rw [abs_of_nonneg k]; /-> ⊢ (om n).re * cos (↑n * t) - (om n).im * sin (↑n * t) = cas n t -/ simp [om,k,cas]
    --> k : ¬0 ≤ n
    rw [abs_of_neg (not_le.1 k)]; /-> ⊢ (om n).re * cos (↑(-n) * t) - (om n).im * sin (↑(-n) * t) = cas n t -/ simp [om,k,cas]
  rw [ef,y,Ga,dsq,rzc h,ep,eg,mul_assoc]
lemma pcC (v) {G : Space → ℝ} (h : Continuous G) : BM fun x => pc v x*G x := by
  obtain ⟨C,c⟩ := BXb.isCompact_closure.exists_bound_of_continuousOn h.continuousOn
  --> C : ℝ;  c : ∀ x ∈ closure BX, ‖G x‖ ≤ C
  obtain ⟨D,d⟩ := (pcb v).b
  --> D : ℝ;  d : ∀ (x : Space), |pc v x| ≤ D
  refine ⟨(pcb v).m.mul h.measurable,|D| *|C|,fun x => ?_⟩
  --> x : Space  ⊢ |pc v x * G x| ≤ |D| * |C|
  by_cases k : x ∈ BX
  --> k : x ∈ BX
  · rw [abs_mul]; /-> ⊢ |pc v x| * |G x| ≤ |D| * |C| -/ exact mul_le_mul ((d x).trans (le_abs_self _)) ((c x (subset_closure k)).trans (le_abs_self _)) (by ps) (by ps)
  --> k : x ∉ BX
  rw [pc0 k,zero_mul,abs_zero]; /-> ⊢ 0 ≤ |D| * |C| -/ ps
def Uf (x : Space) := -MU-∑ a ∈ range 5, ZC a*gs 2 (‖x-pt (ZP a)‖^2)-(∑ k ∈ range (gn 0), gc 0 k*pc (chi · k) x^2)/2+∑ p ∈ range (NP 0), HC p*(pc (ch 0 p) x*ef 0 p x)
lemma Ufb (F : Facts) : BM Uf := by
  have a (z : Space) : BM fun x => gs 2 (‖x-z‖^2) := ⟨Continuous.measurable (by fp),gs 2 0,fun x => by rw [abs_of_nonneg (gpos F (by simp) _)]; /-> z x : Space  ⊢ gs 2 (‖x - z‖ ^ 2) ≤ gs 2 0 -/ exact gmon F (by simp) (by ps)⟩
  exact .add (.sub (.sub (.const _) (.sum _ fun _ _ => .mul (.const _) (a _))) (.div (.sum _ fun _ _ => .mul (.const _) (.sq (pcb _))) _)) (.sum _ fun _ _ => .mul (.const _) (pcC _ (efC _ _)))
lemma Ufc (F : Facts) {c p t} (h : 0< p.1) (e : ∀ v, pc v (cyl p t)=v c) : Uf (cyl p t)=Uc c p := by
  have n : 0< gn 2 := F.2.1.2.2.1
  have z : ga 2 0=0 := F.2.1.2.2.2.1
  have g (w) : gs 2 (‖cyl p t-pt w‖^2)=gc 2 0+∑ j ∈ range (gn 2-1), gc 2 (j+1)*eg 0 (ga 2 (j+1)) w p := by
    rw [gs,dsq,rzc h,← Nat.sub_add_cancel n,sum_range_succ']; /-> ⊢ ∑ k ∈ range (gn 2 - Nat.succ 0), gc 2 (k + 1) * rexp (-ga 2 (k + 1) * (p.1 ^ 2 + (p.2 - w) ^ 2)) + gc 2 0 * rexp (-ga 2 0 * (p.1 ^ 2 + (p.2 - w) ^ 2)) = gc 2 0 + ∑ j ∈ range (gn 2 - Nat.succ 0 + Nat.succ 0 - 1), … -/ simp [z,eg,add_comm]
  simp only [Uf,Uc,U0,e,efcy _ _ h,cas0,g,one_mul,Int.natAbs_zero,mul_add,sum_add_distrib,← sum_mul,ZCs,mul_assoc,← mul_sum,neg_mul,sum_neg_distrib]; ring
lemma Ufo (F : Facts) {x} (h : x ∉ BX) (n : x 0≠0) : 0≤Uf x := by
  obtain ⟨a,b,c,-⟩ := F.2.2.2.2.2.2.2.2.2.1
  --> a : 52 ≤ xr NR;  b : ∀ a < 5, xz 0 + 52 ≤ ZP a ∧ ZP a + 52 ≤ xz NZ;  c : 19 * gs 2 2704 + MU ≤ 0
  have z : xr 0=0 := F.2.2.2.2.2.2.2.2.1.2.1
  have r : 0<(rz x).1 := norm_pos_iff.2 fun k : ze x=0 => n (congrArg Complex.re k)
  have : ∑ a ∈ range 5, ZC a*gs 2 (‖x-pt (ZP a)‖^2)≤∑ a ∈ range 5, ZC a*gs 2 2704 := by
    refine sum_le_sum fun k o => mul_le_mul_of_nonneg_left (gmon F (by simp) ?_) (ZCp _)
    --> k : ℕ;  o : k ∈ range 5  ⊢ 2704 ≤ ‖x - pt (ZP k)‖ ^ 2
    obtain ⟨u,v⟩ := b k (mR o); rw [dsq]; by_contra! w
    --> u : xz 0 + 52 ≤ ZP k;  v : ZP k + 52 ≤ xz NZ;  w : (rz x).1 ^ 2 + ((rz x).2 - ZP k) ^ 2 < 2704
    --> ⊢ False
    have p := abs_lt_of_sq_lt_sq' (a:=(rz x).2-ZP k) (b:=52) (by nlinarith only [w]) (by simp)
    --> p : -52 < (rz x).2 - ZP k ∧ (rz x).2 - ZP k < 52
    obtain ⟨i,I,s⟩ := locate xr (r:=(rz x).1) NR (by rwa [z]) (by nlinarith only [w,a,sq_nonneg ((rz x).2-ZP k)])
    --> i : ℕ;  I : i < NR;  s : xr i < (rz x).1 ∧ (rz x).1 ≤ xr (i + 1)
    obtain ⟨j,J,t⟩ := locate xz (r:=(rz x).2) NZ (by linarith) (by linarith)
    --> j : ℕ;  J : j < NZ;  t : xz j < (rz x).2 ∧ (rz x).2 ≤ xz (j + 1)
    refine h (BXm.2 ⟨i+NR*j,by unfold NC; nlinarith only [I,J],?_⟩)
    --> ⊢ rz x ∈ bx (i + NR * j)
    rw [bx,Nat.add_mul_mod_self_left,Nat.mod_eq_of_lt I,Nat.add_mul_div_left _ _ (by omega),Nat.div_eq_of_lt I,zero_add]; /-> ⊢ rz x ∈ Set.Ioc (xr i) (xr (i + 1)) ×ˢ Set.Ioc (xz j) (xz (j + 1)) -/ exact ⟨s,t⟩
  rw [← sum_mul,ZCs] at this; simp [Uf,pc0 h]; /-> this : ∑ a ∈ range 5, ZC a * gs 2 (‖x - pt (ZP a)‖ ^ 2) ≤ 19 * gs 2 2704  ⊢ ∑ a ∈ range 5, ZC a * gs 2 (‖x - pt (ZP a)‖ ^ 2) ≤ -MU -/ linarith
lemma loc1 (F : Facts) {S} (K : IsCompact S) (s : BX ⊆ S) {φ} (h : ContDiff ℝ 1 φ) : ∑ n ∈ II, (Q0 n.natAbs (mn · (Ph (cas n) φ))+∑ c ∈ range NC, SW n.natAbs c*Vr c (Ph (cas n) φ))≤∫ x in S, (KA*∑ k, Gk φ k x^2+Uf x*φ x^2) := by
  have a := h.continuous; have b := Gkc h
  --> a : Continuous φ;  b : ∀ (k : Fin 3), Continuous (Gk φ k)
  have I : IntegrableOn (fun x => KA*∑ k, Gk φ k x^2+Uf x*φ x^2) S := (bci K (.const KA) (by fp)).add (bci K (Ufb F) (by fp))
  have M : MeasurableSet BX := Finset.measurableSet_biUnion _ fun c _ => bxm c
  have N : ∀ᵐ x : Space, x 0≠0 := (PiLp.volume_preserving_ofLp (Fin 3)).quasiMeasurePreserving.ae (Measure.ae_eval_ne (fun _ : Fin 3 => (volume:Measure ℝ)) 0 0)
  have P : 0≤∫ x in S\BX, (KA*∑ k, Gk φ k x^2+Uf x*φ x^2) := setIntegral_nonneg_ae (K.measurableSet.diff M) (N.mono fun x n m => by have := Ufo F m.2 n; unfold KA; /-> x : Space;  n : x.ofLp 0 ≠ 0;  m : x ∈ S \ BX;  this : 0 ≤ Uf x  ⊢ 0 ≤ 0.499924 * ∑ k, Gk φ k x ^ 2 + Uf x * φ x ^ 2 -/ ps)
  rw [setIntegral_diff M I s,sub_nonneg] at P; refine le_trans ?_ P
  --> P : ∫ (x : Space) in BX, … ∂volume ≤ ∫ (x : Space) in S, KA * ∑ k, Gk φ k x ^ 2 + Uf x * φ x ^ 2 ∂volume
  --> ⊢ … ≤ ∫ (x : Space) in BX, … ∂volume
  rw [cint2 F _ (I.mono_set s) (fun c p t => KA*∑ k, Gk φ k (cyl p t)^2+Uc c p*φ (cyl p t)^2) (fun c => by unfold cyl; fp) fun c p t r e _ => by rw [Ufc F r e]]
  --> ⊢ … ≤ ∑ c ∈ range NC, ∫ (p : ℝ × ℝ), ∫ (t : ℝ), KA * ∑ k, Gk φ k (cyl p t) ^ 2 + Uc c p * φ (cyl p t) ^ 2 ∂TH ∂cm c
  refine (sum_le_sum fun n o => blk F (II6 o) (PhG h n)).trans ?_
  --> ⊢ ∑ i ∈ II, ∑ c ∈ range NC, ∫ (p : ℝ × ℝ), Dn i.natAbs (Ph (cas i) φ) (PR φ i) (Ph (cas i) (Gk φ 2)) c p ∂cm c ≤ …
  rw [sum_comm]; refine sum_le_sum fun c o => ?_
  --> c : ℕ;  o : c ∈ range NC
  --> ⊢ ∑ x ∈ II, ∫ (p : ℝ × ℝ), Dn x.natAbs (Ph (cas x) φ) (PR φ x) (Ph (cas x) (Gk φ 2)) c p ∂cm c ≤ …
  refine HI.ale (HI.sum II fun n _ => ci (cm c) _ ?_) (ci (cm c) _ (cic TH _ (by unfold cyl; fp))) ((cmae c).mono fun p m => Dnp F h (mR o) m)
  --> n : ℤ;  x✝ : n ∈ II  ⊢ Continuous (Dn n.natAbs (Ph (cas n) φ) (PR φ n) (Ph (cas n) (Gk φ 2)) c)
  have := (PhG h n).b; unfold Dn; /-> this : Continuous (PR φ n)  ⊢ Continuous fun p => KA * (PR φ n p ^ 2 + Ph (cas n) (Gk φ 2) p ^ 2) + Uc c p * Ph (cas n) φ p ^ 2 + KA * ↑n.natAbs ^ 2 * (2 * (2 * mn c (Ph (cas n) φ) / (xr (c % NR) ^ 2 + xr (c % NR + 1) ^ 2)) * Ph (cas n) φ p - (2 * mn c (Ph (cas n) φ) / (xr (c % NR) ^ 2 + xr (c % NR + 1) ^ 2)) ^ 2 * p.1 ^ 2) -/ fp
end
noncomputable section
open MeasureTheory Finset Numerics Real
def TTn (m k : ℕ) (w : ℕ → ℝ) (f : ℝ×ℝ → ℝ) := ∑ p ∈ range (NP m), FF m k p*∑ c ∈ range NC, w c*ch m p c*∫ q, ep m p q*f q ∂cm c
lemma fbe (F : Facts) {m k} (h : m<6) (o : k<NK m) (c) : fb m k c=∑ p ∈ range (NP m), FF m k p*ch m p c*AM m c p 0 := by
  simp only [fb,FZ,if_pos o,mul_sum]; rw [sum_comm]; sc p u
  --> p : ℕ;  u : p ∈ range (NP m)
  --> ⊢ (∑ x ∈ range (NJ m), chi c (jk m x) * AR m (c % NR) x 0 * if cl m p = x then FF m k p * AZ m (c / NR) p 0 else 0) = FF m k p * ch m p c * AM m c p 0
  have := ((F.2.2.2.2.2.2.1 m h).1 p (mR u)).1
  --> this : cl m p < NJ m
  simp [this,ch,AM]; /-> ⊢ chi c (jk m (cl m p)) * AR m (c % NR) (cl m p) 0 * (FF m k p * AZ m (c / NR) p 0) = FF m k p * chi c (jk m (cl m p)) * (AR m (c % NR) (cl m p) 0 * AZ m (c / NR) p 0) -/ ring
lemma dff (F : Facts) {m f} (h : m<6) (C : Continuous f) (a : ℕ → ℝ) (w : ℕ → ℕ → ℝ) : ∑ k ∈ range (NK m), a k*dt (fun c => fb m k c*w k c) (mn · f)-∑ k ∈ range (NK m), ∑ l ∈ range (NK m), a k*a l*LA m k l*dt (w k) (w l)-∑ c ∈ range NC, SV m c*Vr c f≤∑ k ∈ range (NK m), a k*TTn m k (w k) f := by
  have := sum_le_sum fun c (o : c ∈ range NC) => dfc F (mR o) h C fun p => ∑ k ∈ range (NK m), a k*w k c*FF m k p
  --> this : ∑ i ∈ range NC, (∑ p ∈ range (NP m), ((∑ k ∈ range (NK m), a k * w k i * FF m k p) * ch m p i * AM m i p 0 * mn i f * vol i - (∑ k ∈ range (NK m), a k * w k i * FF m k p) ^ 2 * rg m p * vol i) - SV m i * Vr i f) ≤ ∑ i ∈ range NC, ∑ p ∈ range (NP m), (∑ k ∈ range (NK m), a k * w k i * FF m k p) * ch m p i * ∫ (q : ℝ × ℝ), ep m p q * f q ∂cm i
  simp only [sum_sub_distrib] at this
  --> this : ∑ x ∈ range NC, ∑ x_1 ∈ range (NP m), (∑ k ∈ range (NK m), a k * w k x * FF m k x_1) * ch m x_1 x * AM m x x_1 0 * mn x f * vol x - ∑ x ∈ range NC, ∑ x_1 ∈ range (NP m), (∑ k ∈ range (NK m), a k * w k x * FF m k x_1) ^ 2 * rg m x_1 * vol x - ∑ x ∈ range NC, SV m x * Vr x f ≤ …
  refine le_trans (le_of_eq ?_) (this.trans_eq ?_)
  --> ⊢ … = ∑ x ∈ range NC, ∑ x_1 ∈ range (NP m), (∑ k ∈ range (NK m), a k * w k x * FF m k x_1) * ch m x_1 x * AM m x x_1 0 * mn x f * vol x - ∑ x ∈ range NC, ∑ x_1 ∈ range (NP m), (∑ k ∈ range (NK m), a k * w k x * FF m k x_1) ^ 2 * rg m x_1 * vol x - ∑ x ∈ range NC, SV m x * Vr x f
  · congr 2
    --> ⊢ (∑ k ∈ range (NK m), a k * dt (fun c => fb m k c * w k c) fun x => mn x f) = ∑ x ∈ range NC, ∑ x_1 ∈ range (NP m), (∑ k ∈ range (NK m), a k * w k x * FF m k x_1) * ch m x_1 x * AM m x x_1 0 * mn x f * vol x
    · sm; rw [← sum3]; sc k o; simp only [dt,fbe F h (mR o)]; sm; /-> k : ℕ;  o : k ∈ range (NK m)  ⊢ ∑ x ∈ range NC, ∑ i ∈ range (NP m), a k * (FF m k i * ch m i x * AM m x i 0 * w k x * mn x f * vol x) = ∑ j ∈ range NC, ∑ k_1 ∈ range (NP m), a k * w k j * FF m k k_1 * ch m k_1 j * AM m j k_1 0 * mn j f * vol j -/ sr
    --> ⊢ ∑ k ∈ range (NK m), ∑ l ∈ range (NK m), a k * a l * LA m k l * dt (w k) (w l) = ∑ x ∈ range NC, ∑ x_1 ∈ range (NP m), (∑ k ∈ range (NK m), a k * w k x * FF m k x_1) ^ 2 * rg m x_1 * vol x
    simp only [← sum_mul _ _ (vol _),gram]; simp only [sum_mul]; rw [sum3 (range NC)]; sc k o; sc l o; rw [dt,mul_sum,show LA m k l=∑ i ∈ range (NP m), FF m k i*FF m l i*rg m i by unfold LA; sr]; /-> k : ℕ;  o✝ : k ∈ range (NK m);  l : ℕ;  o : l ∈ range (NK m)  ⊢ ∑ i ∈ range NC, (a k * a l * ∑ i ∈ range (NP m), FF m k i * FF m l i * rg m i) * (w k i * w l i * vol i) = ∑ i ∈ range NC, (a k * w k i * (a l * w l i) * ∑ i ∈ range (NP m), FF m k i * FF m l i * rg m i) * vol i -/ sr
  --> ⊢ ∑ i ∈ range NC, ∑ p ∈ range (NP m), (∑ k ∈ range (NK m), a k * w k i * FF m k p) * ch m p i * ∫ (q : ℝ × ℝ), ep m p q * f q ∂cm i = …
  unfold TTn; sm; rw [← sum3]; sc k o; rw [sum_comm]; /-> k : ℕ;  o : k ∈ range (NK m)  ⊢ ∑ y ∈ range (NP m), ∑ x ∈ range NC, a k * w k x * FF m k y * ch m y x * ∫ (q : ℝ × ℝ), ep m y q * f q ∂cm x = ∑ x ∈ range (NP m), ∑ i ∈ range NC, a k * (FF m k x * (w k i * ch m x i * ∫ (q : ℝ × ℝ), ep m x q * f q ∂cm i)) -/ sr
lemma pcm (F : Facts) (v w x) : pc (fun c => v c*w c) x=pc v x*pc w x := by
  by_cases h : x ∈ BX
  --> h : x ∈ BX
  · obtain ⟨c,a,b⟩ := BXm.1 h; /-> c : ℕ;  a : c < NC;  b : rz x ∈ bx c -/ simp only [pcv F a b]
  --> h : x ∉ BX
  simp [pc0 h]
def pU (n : ℤ) (v : ℕ → ℝ) (x : Space) := pc v x*cas n (ze x).arg
lemma pUb (n v) : BM (pU n v) := (pcb v).mul (argb (casb n))
def pF (n : ℤ) (k : ℕ) (x : Space) := ∑ p ∈ range (NP n.natAbs), FF n.natAbs k p*(pc (ch n.natAbs p) x*ef n p x)
lemma pFb (n k) : BM (pF n k) := .sum _ fun _ _ => .mul (.const _) (pcC _ (efC _ _))
def qN (μ : Measure Space) (n : ℤ) (φ : Space → ℝ) := qR μ (range (NK n.natAbs)) (RR n.natAbs) (pF n) (fun k => pU 0 (vh (HK n.natAbs k))) (fun k => pU n (UU n.natAbs k)) φ+∑ j ∈ range (NO n.natAbs), ip μ (pU n (gg (go n.natAbs+j))) φ^2
def XN (φ : Space → ℝ) (n : ℤ) := ∑ k ∈ range (NK n.natAbs), dt (vh (HK n.natAbs k)) (mn · (Ph (cas 0) φ))*(TTn n.natAbs k (UU n.natAbs k) (Ph (fun t => cas n t*cas n t) φ)-TTn n.natAbs k (UU n.natAbs k) (Ph (cas 0) φ))
lemma XN0 {φ} (C : Continuous φ) : ∑ n ∈ II, XN φ n=0 := by
  have a (n p) : Ph (fun t => cas (-n) t*cas (-n) t) φ p=2*Ph (cas 0) φ p-Ph (fun t => cas n t*cas n t) φ p :=
    (HI.cg (HI.sub (HI.mul (ci TH (fun t => cas 0 t*φ (cyl p t)) (by unfold cyl; fp)) 2) (ci TH (fun t => cas n t*cas n t*φ (cyl p t)) (by unfold cyl; fp))) (fun t => by rw [cas0]; linear_combination φ (cyl p t)*cas2 n t) rfl).2
  have b (n m k c) : ∫ q, ep m k q*Ph (fun t => cas (-n) t*cas (-n) t) φ q ∂cm c=2*∫ q, ep m k q*Ph (cas 0) φ q ∂cm c-∫ q, ep m k q*Ph (fun t => cas n t*cas n t) φ q ∂cm c :=
    (HI.cg (HI.sub (HI.mul (ci (cm c) (fun q => ep m k q*Ph (cas 0) φ q) (by fp)) 2) (ci (cm c) (fun q => ep m k q*Ph (fun t => cas n t*cas n t) φ q) (by fp))) (fun t => by rw [a]; ring) rfl).2
  have c (n) : XN φ (-n)= -XN φ n := by simp only [XN,TTn,Int.natAbs_neg,b]; sm; sr
  have := IIneg (XN φ); simp only [c,sum_neg_distrib] at this; /-> this : -∑ x ∈ II, XN φ x = ∑ x ∈ II, XN φ x -/ linarith
section
variable (F : Facts) {S : Set Space} (K : IsCompact S) (s : BX ⊆ S) {φ : Space → ℝ}
include F K s
lemma ip1 (C : Continuous φ) (n v) : ip (volume.restrict S) (pU n v) φ=dt v (mn · (Ph (cas n) φ)) := by
  refine (pint F K s v (casc n) (casb n) C).2.trans ?_
  --> ⊢ ∑ c ∈ range NC, v c * ∫ (p : ℝ × ℝ), Ph (cas n) φ p ∂cm c = dt v fun x => mn x (Ph (cas n) φ)
  sc c o; rw [(mni F (mR o) (Phc (casc n) C)).2]; /-> c : ℕ;  o : c ∈ range NC  ⊢ v c * (vol c * mn c (Ph (cas n) φ)) = v c * (fun x => mn x (Ph (cas n) φ)) c * vol c -/ ring
lemma ip2 (n v w) : ip (volume.restrict S) (pU n v) (pU n w)=dt v w := by
  refine (HI.cg (pint F K s (fun c => v c*w c) (u:=fun t => cas n t^2) (G:=fun _ => 1) (by fp) (casb n).sq (by fp)) (fun x => ?_) ?_).2
  --> x : Space  ⊢ pU n v x * pU n w x = pc (fun c => v c * w c) x * cas n (ze x).arg ^ 2 * 1
  · simp only [pU,pcm F]; /-> ⊢ pc v x * cas n (ze x).arg * (pc w x * cas n (ze x).arg) = pc v x * pc w x * cas n (ze x).arg ^ 2 * 1 -/ ring
  --> ⊢ dt v w = ∑ c ∈ range NC, v c * w c * ∫ (p : ℝ × ℝ), Ph (fun t => cas n t ^ 2) (fun x => 1) p ∂cm c
  sc c o; /-> c : ℕ;  o : c ∈ range NC  ⊢ v c * w c * vol c = v c * w c * ∫ (p : ℝ × ℝ), Ph (fun t => cas n t ^ 2) (fun x => 1) p ∂cm c -/ simp only [Ph,mul_one,cas1,(cm1 F (mR o)).2]
lemma ip3 (C : Continuous φ) (j n k w) : ip (volume.restrict S) (pU j w) (fun y => pF n k y*φ y)=TTn n.natAbs k w (Ph (fun t => cas j t*cas n t) φ) := by
  refine (HI.cg (HI.sum (range (NP n.natAbs)) fun p _ => HI.mul (pint F K s (fun c => w c*ch n.natAbs p c) (G:=fun x => ef n p x*φ x) (casc j) (casb j) (by fp)) (FF n.natAbs k p)) (fun x => ?_) ?_).2
  --> x : Space
  --> ⊢ pU j w x * (fun y => pF n k y * φ y) x = ∑ i ∈ range (NP n.natAbs), FF n.natAbs k i * (pc (fun c => w c * ch n.natAbs i c) x * cas j (ze x).arg * (ef n i x * φ x))
  · simp only [pU,pcm F,pF]; sm; /-> ⊢ ∑ i ∈ range (NP n.natAbs), pc w x * cas j (ze x).arg * (FF n.natAbs k i * (pc (ch n.natAbs i) x * ef n i x) * φ x) = ∑ x_1 ∈ range (NP n.natAbs), FF n.natAbs k x_1 * (pc w x * pc (ch n.natAbs x_1) x * cas j (ze x).arg * (ef n x_1 x * φ x)) -/ sr
  --> ⊢ … = ∑ i ∈ range (NP n.natAbs), FF n.natAbs k i * ∑ c ∈ range NC, w c * ch n.natAbs i c * ∫ (p : ℝ × ℝ), Ph (cas j) (fun x => ef n i x * φ x) p ∂cm c
  sc p o; congr 1; sc c o; congr 1; refine integral_congr_ae ((cmae c).mono fun q m => ?_)
  --> p : ℕ;  o✝ : p ∈ range (NP n.natAbs);  c : ℕ;  o : c ∈ range NC;  q : ℝ × ℝ;  m : q ∈ bx c
  --> ⊢ (fun q => ep n.natAbs p q * Ph (fun t => cas j t * cas n t) φ q) q = Ph (cas j) (fun x => ef n p x * φ x) q
  simp only [Ph,efcy _ _ (bxp F (mR o) m),← integral_const_mul]; congr 1; ext t; /-> t : ℝ  ⊢ ep n.natAbs p q * (cas j t * cas n t * φ (cyl q t)) = cas j t * (cas n t * ep n.natAbs p q * φ (cyl q t)) -/ ring
lemma qNl (C : Continuous φ) {n} (o : n ∈ II) : Q1 n.natAbs (mn · (Ph (cas n) φ))+Q2 n.natAbs (mn · (Ph (cas 0) φ))-∑ c ∈ range NC, SV n.natAbs c*Vr c (Ph (cas n) φ)-∑ c ∈ range NC, SV n.natAbs c*Vr c (Ph (cas 0) φ)+XN φ n≤ qN (volume.restrict S) n φ := by
  have A := dff F (II6 o) (Phc (casc n) C) (fun k => -dt (UU n.natAbs k) (mn · (Ph (cas n) φ))) fun k => vh (HK n.natAbs k)
  have B := dff F (II6 o) (Phc (casc 0) C) (fun k => dt (vh (HK n.natAbs k)) (mn · (Ph (cas 0) φ))) (UU n.natAbs)
  simp only [qN,qR,ip3 F K s C,ip2 F K s,ip1 F K s C,cas0,one_mul,Q1,Q2,XN]
  generalize n.natAbs=m at *
  --> m : ℕ  ⊢ (long)
  have T {a b c d e f g h i j k l p q r : ℝ} (A : a-b-c≤ d) (B : e-f-g≤ h) (E : r+j+k-l-p+a-b-d+e-f-h=q) (z : q=0) : i-j-k+l-c-g+p≤ r+i := by linarith
  refine T A B rfl ?_
  simp only [← sum_add_distrib,← sum_sub_distrib]; refine sum_eq_zero fun k o => ?_
  --> k : ℕ;  o : k ∈ range (NK m)  ⊢ (long)
  clear A B T; generalize (mn · (Ph (cas n) φ))=x; generalize (mn · (Ph (cas 0) φ))=y
  --> x y : ℕ → ℝ  ⊢ (long)
  have E : ∑ l ∈ range (NK m), (((if k=l then 1 else 0)-RR m k l)*(dt (vh (HK m k)) (vh (HK m l))*dt (UU m k) x*dt (UU m l) x-dt (UU m k) (UU m l)*dt (vh (HK m k)) y*dt (vh (HK m l)) y)+dt (UU m k) x*MA m k l*dt (UU m l) x-dt (vh (HK m k)) y*(MB m k l*dt (vh (HK m l)) y)- -dt (UU m k) x* -dt (UU m l) x*LA m k l*dt (vh (HK m k)) (vh (HK m l))-dt (vh (HK m k)) y*dt (vh (HK m l)) y*LA m k l*dt (UU m k) (UU m l))=∑ l ∈ range (NK m), if k=l then 4*dt (vh (HK m k)) (vh (HK m l))*dt (UU m k) x*dt (UU m l) x else 0 := by
    sc l p
    --> l : ℕ;  p : l ∈ range (NK m)  ⊢ (long)
    have u : GU m k l=dt (UU m k) (UU m l) := by
      have := mR o; have := mR p; unfold GU GU0 dt; /-> this✝ : k < NK m;  this : l < NK m  ⊢ (if l ≤ k then if l ≤ k ∧ k < NK m then ∑ c ∈ range NC, UU m k c * UU m l c * vol c else 0 else if k ≤ l ∧ l < NK m then ∑ c ∈ range NC, UU m l c * UU m k c * vol c else 0) = ∑ c ∈ range NC, UU m k c * UU m l c * vol c -/ split_ifs <;> first | omega | sr
    have v (a b) : GV a b=dt (vh a) (vh b) := rfl
    rw [MA,MB,u,v]; /-> ⊢ … + dt (UU m k) x * (((RR m k l + if k = l then 3.0 else 0.0) + LA m k l) * dt (vh (HK m k)) (vh (HK m l))) * dt (UU m l) x - dt (vh (HK m k)) y * (((RR m k l - if k = l then 1.0 else 0.0) - LA m k l) * dt (UU m k) (UU m l) * dt (vh (HK m l)) y) - … - … = … -/ split_ifs <;> norm_num <;> ring
  simp only [sum_add_distrib,sum_sub_distrib,sum_ite_eq,if_pos o,← mul_sum] at E
  linear_combination E
lemma oneb (h : ContDiff ℝ 1 φ) : 0≤(∫ x in S, (KA*∑ k, Gk φ k x^2+Uf x*φ x^2))+∑ n ∈ II, qN (volume.restrict S) n φ := by
  have A := loc1 F K s h
  --> A : ∑ n ∈ II, ((Q0 n.natAbs fun x => mn x (Ph (cas n) φ)) + ∑ c ∈ range NC, SW n.natAbs c * Vr c (Ph (cas n) φ)) ≤ ∫ (x : Space) in S, KA * ∑ k, Gk φ k x ^ 2 + Uf x * φ x ^ 2
  have B := sum_le_sum fun n (o : n ∈ II) => qNl F K s h.continuous o
  --> B : ∑ i ∈ II, (((Q1 i.natAbs fun x => mn x (Ph (cas i) φ)) + Q2 i.natAbs fun x => mn x (Ph (cas 0) φ)) - ∑ c ∈ range NC, SV i.natAbs c * Vr c (Ph (cas i) φ) - ∑ c ∈ range NC, SV i.natAbs c * Vr c (Ph (cas 0) φ) + XN φ i) ≤ ∑ i ∈ II, qN (volume.restrict S) i φ
  have C := Dall F fun n c => mn c (Ph (cas n) φ)
  --> C : 0 ≤ ∑ n ∈ II, (((Q0 n.natAbs fun c => mn c (Ph (cas n) φ)) + Q1 n.natAbs fun c => mn c (Ph (cas n) φ)) + Q2 n.natAbs fun c => mn c (Ph (cas 0) φ))
  have E : ∑ n ∈ II, ∑ c ∈ range NC, (if n.natAbs=0 then ∑ n ∈ range 6, mult n*SV n c else 0)*Vr c (Ph (cas n) φ)=∑ n ∈ II, ∑ c ∈ range NC, SV n.natAbs c*Vr c (Ph (cas 0) φ) := by
    rw [sum_comm,sum_comm (s:=II)]; sc c o; simp only [ite_mul,zero_mul]; /-> c : ℕ;  o : c ∈ range NC  ⊢ (∑ x ∈ II, if x.natAbs = 0 then (∑ n ∈ range 6, mult n * SV n c) * Vr c (Ph (cas x) φ) else 0) = ∑ x ∈ II, SV x.natAbs c * Vr c (Ph (cas 0) φ) -/ rw [II0,← sum_mul,IIm (SV · c)]
  simp only [SW,add_mul,sum_add_distrib,sum_sub_distrib] at A B C; linarith [XN0 h.continuous]
end
end
noncomputable section
open MeasureTheory Finset Numerics Real
def zZ (P : Finset ℕ) (W G : ℕ → ℕ → ℝ) (H : ℕ → ℝ) (k : ℕ) := (∑ p ∈ P, ∑ q ∈ P, (W k p*H q+H p*W k q)*G p q)/2
lemma algZ (P K : Finset ℕ) (W G R : ℕ → ℕ → ℝ) (H h t : ℕ → ℝ) (s : ℝ) (D : 0≤∑ k ∈ K, ∑ l ∈ K, t k*((if k=l then 1 else 0)-∑ j ∈ K, R j k*R j l-∑ p ∈ P, W k p*∑ q ∈ P, G p q*W l q)*t l) : ∑ k ∈ K, (2*(zZ P W G H k-∑ p ∈ P, W k p*h p)*s*t k-t k^2+(∑ l ∈ K, t l*R k l)^2)+s^2*(2*∑ p ∈ P, H p*h p-∑ p ∈ P, ∑ q ∈ P, H p*H q*G p q)≤∑ p ∈ P, (2*(s*H p-∑ k ∈ K, t k*W k p)*(s*h p)-∑ q ∈ P, (s*H p-∑ k ∈ K, t k*W k p)*(s*H q-∑ k ∈ K, t k*W k q)*G p q) := by
  simp only [mul_sub,sub_mul,sum_sub_distrib,← quad] at D
  --> D : 0 ≤ ∑ x ∈ K, ∑ x_1 ∈ K, (t x * if x = x_1 then 1 else 0) * t x_1 - ∑ x ∈ K, ∑ x_1 ∈ K, (t x * ∑ j ∈ K, R j x * R j x_1) * t x_1 - ∑ p ∈ P, ∑ q ∈ P, ((∑ k ∈ K, t k * W k p) * ∑ k ∈ K, t k * W k q) * G p q
  have a : ∑ k ∈ K, ∑ l ∈ K, t k*(if k=l then 1 else 0)*t l=∑ k ∈ K, t k^2 := by sc k o; /-> k : ℕ;  o : k ∈ K  ⊢ ∑ l ∈ K, (t k * if k = l then 1 else 0) * t l = t k ^ 2 -/ simp [o,sq]
  have b : ∑ k ∈ K, (∑ l ∈ K, t l*R k l)^2=∑ k ∈ K, ∑ l ∈ K, t k*(∑ j ∈ K, R j k*R j l)*t l := by simp only [sqs]; rw [sum3]; sm; /-> ⊢ ∑ j ∈ K, ∑ k ∈ K, ∑ i ∈ K, t j * R i j * (t k * R i k) = ∑ x ∈ K, ∑ x_1 ∈ K, ∑ i ∈ K, t x * (R i x * R i x_1) * t x_1 -/ sr
  have c : ∑ k ∈ K, 2*(zZ P W G H k-∑ p ∈ P, W k p*h p)*s*t k=∑ k ∈ K, 2*s*t k*zZ P W G H k-∑ k ∈ K, 2*s*t k*∑ p ∈ P, W k p*h p := by rw [← sum_sub_distrib]; /-> ⊢ … = ∑ x ∈ K, (2 * s * t x * zZ P W G H x - 2 * s * t x * ∑ p ∈ P, W x p * h p) -/ sr
  have d : ∑ k ∈ K, 2*s*t k*∑ p ∈ P, W k p*h p=∑ p ∈ P, 2*s*h p*∑ k ∈ K, t k*W k p := by sm; rw [sum_comm]; /-> ⊢ ∑ y ∈ P, ∑ x ∈ K, 2 * s * t x * (W x y * h y) = ∑ x ∈ P, ∑ i ∈ K, 2 * s * h x * (t i * W i x) -/ sr
  have e : ∑ k ∈ K, 2*s*t k*zZ P W G H k=∑ p ∈ P, ∑ q ∈ P, s*G p q*(H q*∑ k ∈ K, t k*W k p+H p*∑ k ∈ K, t k*W k q) := by unfold zZ; sm; rw [sum3]; /-> ⊢ ∑ j ∈ P, ∑ k ∈ P, ∑ i ∈ K, 2 * s * t i * ((W i j * H k + H j * W i k) * G j k / 2) = ∑ x ∈ P, ∑ x_1 ∈ P, ∑ i ∈ K, s * G x x_1 * (H x_1 * (t i * W i x) + H x * (t i * W i x_1)) -/ sr
  have f (u : ℕ → ℝ) : ∑ p ∈ P, 2*(s*H p-u p)*(s*h p)=s^2*2*∑ p ∈ P, H p*h p-∑ p ∈ P, 2*s*h p*u p := by sm; /-> ⊢ ∑ p ∈ P, 2 * (s * H p - u p) * (s * h p) = ∑ x ∈ P, (s ^ 2 * 2 * (H x * h x) - 2 * s * h x * u x) -/ sr
  have g (u : ℕ → ℝ) : ∑ p ∈ P, ∑ q ∈ P, (s*H p-u p)*(s*H q-u q)*G p q=s^2*∑ p ∈ P, ∑ q ∈ P, H p*H q*G p q-∑ p ∈ P, ∑ q ∈ P, s*G p q*(H q*u p+H p*u q)+∑ p ∈ P, ∑ q ∈ P, u p*u q*G p q := by sm; /-> ⊢ … = ∑ x ∈ P, ∑ x_1 ∈ P, (s ^ 2 * (H x * H x_1 * G x x_1) - s * G x x_1 * (H x_1 * u x + H x * u x_1) + u x * u x_1 * G x x_1) -/ sr
  simp only [sum_add_distrib,sum_sub_distrib]; rw [f,g]; /-> ⊢ ∑ x ∈ K, 2 * (zZ P W G H x - ∑ p ∈ P, W x p * h p) * s * t x - ∑ x ∈ K, t x ^ 2 + ∑ x ∈ K, (∑ l ∈ K, t l * R x l) ^ 2 + … ≤ s ^ 2 * 2 * ∑ p ∈ P, H p * h p - ∑ p ∈ P, 2 * s * h p * ∑ k ∈ K, t k * W k p - (s ^ 2 * ∑ p ∈ P, ∑ q ∈ P, H p * H q * G p q - ∑ p ∈ P, ∑ q ∈ P, s * G p q * (H q * ∑ k ∈ K, t k * W k p + H p * ∑ k ∈ K, t k * W k q) + ∑ p ∈ P, ∑ q ∈ P, ((∑ k ∈ K, t k * W k p) * ∑ k ∈ K, t k * W k q) * G p q) -/ linarith
def Hn (m p : ℕ) := if m=0 then HC p else 0
lemma pairZ (F : Facts) (x : Cf) (s : ℝ) : ∑ k ∈ range (gn 0), gc 0 k*∑ i, ∑ j, (s*pc (chi · k) (x i))*(s*pc (chi · k) (x j))*Ga (ga 0 k) (x j) (x i)≤∑ i, (∑ j ∈ univ.erase i, gs 0 (‖x i-x j‖^2)*s^2+(∑ k ∈ range (gn 0), gc 0 k*pc (chi · k) (x i)^2)*s^2) := by
  simp only [mul_sum]; rw [sum3]; refine sum_le_sum fun i o => ?_
  --> i : Fin 19;  o : i ∈ univ
  --> ⊢ ∑ k, ∑ i_1 ∈ range (gn 0), gc 0 i_1 * (s * pc (fun x => chi x i_1) (x i) * (s * pc (fun x => chi x i_1) (x k)) * Ga (ga 0 i_1) (x k) (x i)) ≤ … + …
  rw [← sum_erase_add _ _ o]; refine add_le_add (sum_le_sum fun j _ => ?_) (le_of_eq ?_)
  --> j : Fin 19;  x✝ : j ∈ univ.erase i
  --> ⊢ ∑ i_1 ∈ range (gn 0), gc 0 i_1 * (s * pc (fun x => chi x i_1) (x i) * (s * pc (fun x => chi x i_1) (x j)) * Ga (ga 0 i_1) (x j) (x i)) ≤ gs 0 (‖x i - x j‖ ^ 2) * s ^ 2
  · rw [gs,sum_mul]; refine sum_le_sum fun k o => ?_
    --> k : ℕ;  o : k ∈ range (gn 0)
    --> ⊢ gc 0 k * (s * pc (fun x => chi x k) (x i) * (s * pc (fun x => chi x k) (x j)) * Ga (ga 0 k) (x j) (x i)) ≤ gc 0 k * rexp (-ga 0 k * ‖x i - x j‖ ^ 2) * s ^ 2
    have a (y) : 0≤ pc (chi · k) y ∧ pc (chi · k) y≤1 := by
      by_cases h : y ∈ BX
      --> h : y ∈ BX
      · obtain ⟨c,a,b⟩ := BXm.1 h; rw [pcv F a b]; /-> c : ℕ;  a : c < NC;  b : rz y ∈ bx c  ⊢ 0 ≤ chi c k ∧ chi c k ≤ 1 -/ exact (F.2.2.2.2.2.2.2.2.2.2.1 c a).1 k (mR o)
      --> h : y ∉ BX
      simp [pc0 h]
    have g := (g0p F k (mR o)).2
    --> g : 0 < gc 0 k
    have := mul_le_mul_of_nonneg_left (mul_le_one₀ (a (x i)).2 (a (x j)).1 (a (x j)).2) (show 0≤ gc 0 k*exp (-ga 0 k*‖x i-x j‖^2)*s^2 by ps)
    --> this : gc 0 k * rexp (-ga 0 k * ‖x i - x j‖ ^ 2) * s ^ 2 * (pc (fun x => chi x k) (x i) * pc (fun x => chi x k) (x j)) ≤ gc 0 k * rexp (-ga 0 k * ‖x i - x j‖ ^ 2) * s ^ 2 * 1
    unfold Ga; /-> ⊢ gc 0 k * (… * rexp (-ga 0 k * ‖x i - x j‖ ^ 2)) ≤ … -/ linarith
  --> ⊢ ∑ i_1 ∈ range (gn 0), gc 0 i_1 * (s * pc (fun x => chi x i_1) (x i) * (s * pc (fun x => chi x i_1) (x i)) * Ga (ga 0 i_1) (x i) (x i)) = …
  rw [sum_mul]; sc k o; rw [show Ga (ga 0 k) (x i) (x i)=1 by simp [Ga]]; /-> k : ℕ;  o : k ∈ range (gn 0)  ⊢ gc 0 k * (s * pc (fun x => chi x k) (x i) * (s * pc (fun x => chi x k) (x i)) * 1) = … * s ^ 2 -/ ring
lemma ptZ (F : Facts) (ψ : Cf → ℝ) (x : Cf) (f : ℤ → ℝ) (h : ∀ n : ℤ, ∃ t : ℕ → ℝ, 2*f n≤∑ k ∈ range (NK n.natAbs), (2*(zZ (range (NP n.natAbs)) (FF n.natAbs) (GG n.natAbs) (Hn n.natAbs) k-∑ i, pF n k (x i))*ψ x*t k-t k^2+(∑ l ∈ range (NK n.natAbs), t l*RR n.natAbs k l)^2)) : ∑ i, (KA*∑ k, Dv ψ i k x^2+Uf (x i)*ψ x^2)+∑ n ∈ II, f n≤Eg KA 0 2 ψ x-(19*MU-HH/2+ENN)*ψ x^2 := by
  choose t h using h
  --> t : ℤ → ℕ → ℝ
  --> h : ∀ (n : ℤ), 2 * f n ≤ ∑ k ∈ range (NK n.natAbs), (… * t n k - t n k ^ 2 + (∑ l ∈ range (NK n.natAbs), t n l * RR n.natAbs k l) ^ 2)
  let w (n : ℤ) (p) := ∑ i, pc (ch n.natAbs p) (x i)*ef n p (x i)
  have K := (kern (g0p F) (fun m a p b => by have := (F.2.2.2.2.2.2.1 m a).1 p b; exact ⟨this.2.1,this.2.2.1⟩) x (fun k i => ψ x*pc (chi · k) (x i)) fun n p => ψ x*Hn n.natAbs p-∑ k ∈ range (NK n.natAbs), t n k*FF n.natAbs k p).trans (pairZ F x (ψ x))
  have L := le_trans (a:=∑ n ∈ II, (2*f n+if n.natAbs=0 then ψ x^2*(2*∑ p ∈ range (NP 0), HC p*w n p-HH) else 0)) (sum_le_sum fun n o => by
    --> n : ℤ;  o : n ∈ II  ⊢ (long)
    have A := algZ (range (NP n.natAbs)) (range (NK n.natAbs)) (FF n.natAbs) (GG n.natAbs) (RR n.natAbs) (Hn n.natAbs) (w n) (t n) (ψ x) (by simpa only [GF,Nat.cast_ite,Nat.cast_one,Nat.cast_zero] using F.2.2.2.2.2.2.2.1 _ (II6 o) (t n))
    refine le_trans (add_le_add ((h n).trans_eq ?_) (le_of_eq ?_)) (A.trans_eq ?_)
    · sc k o; rw [show ∑ i, pF n k (x i)=∑ p ∈ range (NP n.natAbs), FF n.natAbs k p*w n p by simp only [pF,w,mul_sum]; /-> k : ℕ;  o : k ∈ range (NK n.natAbs)  ⊢ ∑ i, ∑ p ∈ range (NP n.natAbs), FF n.natAbs k p * (pc (ch n.natAbs p) (x i) * ef n p (x i)) = ∑ x_1 ∈ range (NP n.natAbs), ∑ i, FF n.natAbs k x_1 * (pc (ch n.natAbs x_1) (x i) * ef n x_1 (x i)) -/ exact sum_comm]
    --> ⊢ (if n.natAbs = 0 then ψ x ^ 2 * (2 * ∑ p ∈ range (NP 0), HC p * w n p - HH) else 0) = ψ x ^ 2 * (2 * ∑ p ∈ range (NP n.natAbs), Hn n.natAbs p * w n p - ∑ p ∈ range (NP n.natAbs), ∑ q ∈ range (NP n.natAbs), Hn n.natAbs p * Hn n.natAbs q * GG n.natAbs p q)
    · by_cases z : n=0 <;> simp [z,Hn,HH]
    sc p o; congr 2; simp only [w,mul_sum,mul_assoc]; rfl) K
  --> L : ∑ n ∈ II, (2 * f n + if n.natAbs = 0 then ψ x ^ 2 * (2 * ∑ p ∈ range (NP 0), HC p * w n p - HH) else 0) ≤ ∑ i, (∑ j ∈ univ.erase i, gs 0 (‖x i - x j‖ ^ 2) * ψ x ^ 2 + (∑ k ∈ range (gn 0), gc 0 k * pc (fun x => chi x k) (x i) ^ 2) * ψ x ^ 2)
  have e : ∑ p ∈ range (NP 0), HC p*w 0 p=∑ i, ∑ p ∈ range (NP 0), HC p*(pc (ch 0 p) (x i)*ef 0 p (x i)) := by simp only [w,mul_sum]; /-> ⊢ ∑ x_1 ∈ range (NP 0), ∑ i, HC x_1 * (pc (ch (Int.natAbs 0) x_1) (x i) * ef 0 x_1 (x i)) = … -/ exact sum_comm
  rw [sum_add_distrib,II0,e] at L
  --> L : ∑ x ∈ II, 2 * f x + ψ x ^ 2 * (2 * ∑ i, ∑ p ∈ range (NP 0), HC p * (pc (ch 0 p) (x i) * ef 0 p (x i)) - HH) ≤ …
  simp only [Eg,Ed,Uf,sum_add_distrib,sum_sub_distrib,← mul_assoc,← sum_mul,← mul_sum,← sum_div,sum_const,card_univ,Fintype.card_fin,nsmul_eq_mul,Nat.cast_ofNat] at L ⊢
  --> L : 2 * ∑ i ∈ II, f i + ψ x ^ 2 * (2 * ∑ x_1, ∑ x_2 ∈ range (NP 0), HC x_2 * pc (ch 0 x_2) (x x_1) * ef 0 x_2 (x x_1) - HH) ≤ (∑ i, ∑ i_1 ∈ univ.erase i, gs 0 (‖x i - x i_1‖ ^ 2)) * ψ x ^ 2 + (∑ i, ∑ k ∈ range (gn 0), …) * ψ x ^ 2
  --> ⊢ (long)
  linarith only [L]
lemma lowerZ (F : Facts) (ψ) (h : states.IsState ψ) : 19*MU-HH/2+ENN-2*∑ m ∈ range 6, mult m*GN m≤ states.energy ψ := by
  have sm : Sm ψ := ⟨h.1,h.2.1⟩
  have P : Pauli 10 ψ := h.2.2.1.1
  have c := h.1.continuous; have dc := sm.dc
  --> c : Continuous ψ;  dc : ∀ (i : Fin 19) (k : Fin 3), Continuous (Dv ψ i k)
  obtain ⟨r,r0,R⟩ := h.2.1.isBounded.subset_closedBall_lt 0 0
  --> r : ℝ;  r0 : 0 < r;  R : tsupport ψ ⊆ Metric.closedBall 0 r
  let S := closure BX ∪ Metric.closedBall (0:Space) r
  have K : IsCompact S := BXb.isCompact_closure.union (isCompact_closedBall _ _)
  have s : BX ⊆ S := fun x k => .inl (subset_closure k)
  have : IsFiniteMeasure (volume.restrict S) := isFiniteMeasure_restrict.2 K.measure_ne_top
  have V : 0<(volume.restrict S).real .univ := by
    rw [measureReal_restrict_apply_univ]; /-> ⊢ 0 < volume.real S -/ exact ENNReal.toReal_pos ((Metric.measure_closedBall_pos volume (0:Space) r0).trans_le (measure_mono Set.subset_union_right)).ne' K.measure_ne_top
  have b : BM ψ := ⟨c.measurable,c.bounded_above_of_compact_support h.2.1⟩
  have bd (i k) : BM (Dv ψ i k) := ⟨(dc i k).measurable,(dc i k).bounded_above_of_compact_support (h.2.1.fderiv_apply ℝ _)⟩
  choose f G T using fun n : ℤ => _root_.rpa (volume.restrict S) V b P (range (NK n.natAbs)) (RR n.natAbs) (fun k l => add_comm _ _) (pF n) (fun k => pU 0 (vh (HK n.natAbs k))) (fun k => pU n (UU n.natAbs k)) (pFb n) (fun _ => pUb _ _) (fun _ => pUb _ _) (zZ (range (NP n.natAbs)) (FF n.natAbs) (GG n.natAbs) (Hn n.natAbs))
  --> f : ℤ → Cf → ℝ
  --> G : ∀ (n : ℤ), Ge (volume.restrict S) ψ (f n) (qR (volume.restrict S) (range (NK n.natAbs)) (RR n.natAbs) (pF n) (fun k => pU 0 (vh (HK n.natAbs k))) fun k => pU n (UU n.natAbs k))
  --> T : ∀ (n : ℤ) (x : Cf), ∃ t, 2 * f n x ≤ ∑ k ∈ range (NK n.natAbs), (2 * (zZ (range (NP n.natAbs)) (FF n.natAbs) (GG n.natAbs) (Hn n.natAbs) k - ∑ i, pF n k (x i)) * ψ x * t k - t k ^ 2 + (∑ l ∈ range (NK n.natAbs), t l * RR n.natAbs k l) ^ 2)
  have L : Rp (volume.restrict S) ψ (fun x => ∑ i, (KA*∑ k, Dv ψ i k x^2+Uf (x i)*ψ x^2)) (fun φ => ∫ x in S, (KA*∑ k, Gk φ k x^2+Uf x*φ x^2)) 0 := by
    refine Rloc (μ:=volume.restrict S) (fun i => .add (.mul (.const _) (.sum _ fun k _ => (bd i k).sq)) (.mul ((Ufb F).ev i) b.sq)) fun i x => ?_
    --> i : Fin 19;  x : Cf
    --> ⊢ ∫ (x_1 : Space) in S, KA * ∑ k, Gk (sl ψ i x) k x_1 ^ 2 + Uf x_1 * sl ψ i x x_1 ^ 2 = ∫ (y : Space) in S, sl (fun x => KA * ∑ k, Dv ψ i k x ^ 2 + Uf (x i) * ψ x ^ 2) i x y ∂volume
    have e (k y) : Gk (sl ψ i x) k y=Dv ψ i k (Function.update x i y) := by
      have : HasFDerivAt (sl ψ i x) _ y := (h.1.differentiable (by simp) _).hasFDerivAt.comp y (hasFDerivAt_update (𝕜:=ℝ) x (i:=i) y)
      --> this : HasFDerivAt (sl ψ i x) (fderiv ℝ ψ (Function.update x i y) ∘SL ContinuousLinearMap.pi (Pi.single i (ContinuousLinearMap.id ℝ Space))) y
      rw [Gk,this.fderiv,Dv,ContinuousLinearMap.comp_apply]; congr 1; funext j; by_cases z : j=i
      --> j : Fin 19;  z : j = i
      --> ⊢ (ContinuousLinearMap.pi (Pi.single i (ContinuousLinearMap.id ℝ Space))) (e3 k) j = Pi.single i (e3 k) j
      · subst z; /-> this : HasFDerivAt (sl ψ j x) (fderiv ℝ ψ (Function.update x j y) ∘SL ContinuousLinearMap.pi (Pi.single j (ContinuousLinearMap.id ℝ Space))) y  ⊢ (ContinuousLinearMap.pi (Pi.single j (ContinuousLinearMap.id ℝ Space))) (e3 k) j = Pi.single j (e3 k) j -/ simp
      --> j : Fin 19;  z : ¬j = i
      --> ⊢ (ContinuousLinearMap.pi (Pi.single i (ContinuousLinearMap.id ℝ Space))) (e3 k) j = Pi.single i (e3 k) j
      simp [z]
    simp only [e,sl,Function.update_self]
  obtain ⟨d,d0,D⟩ := Ge.add (Rp.ge L 1) (Ge.sum II fun n _ => Ge.add (G n) (Ge.sum (range (NO n.natAbs)) fun j _ => occ _ V b P (pUb n (gg (go n.natAbs+j)))))
  --> d : ℝ;  d0 : 0 ≤ d
  have I (g : Cf → ℝ) (c : Continuous g) (z : ∀ x ∉ tsupport ψ, g x=0) : HI (PM (volume.restrict S)) g (∫ x, g x) := by
    have : PM (volume.restrict S)=(volume : Measure Cf).restrict (Set.univ.pi fun _ => S) := (Measure.restrict_pi_pi _ _).symm
    --> this : PM (volume.restrict S) = volume.restrict (Set.univ.pi fun x => S)
    rw [this]; refine ⟨(c.integrable_of_hasCompactSupport (.intro h.2.1 z)).integrableOn,setIntegral_eq_integral_of_forall_compl_eq_zero fun x n => z x fun k => n fun i _ => .inr ?_⟩
    --> x : Cf;  n : x ∉ Set.univ.pi fun x => S;  k : x ∈ tsupport ψ;  i : Fin 19;  x✝ : i ∈ Set.univ
    --> ⊢ x i ∈ Metric.closedBall 0 r
    exact mem_closedBall_zero_iff.2 ((norm_le_pi_norm x i).trans (mem_closedBall_zero_iff.1 (R k)))
  have i1 := I (Eg KA 0 2 ψ) (by unfold Eg Ed; fp) fun x n => by simp [Eg,Ed,Dv,image_eq_zero_of_notMem_tsupport n,fderiv_of_notMem_tsupport ℝ n]
  --> i1 : HI (PM (volume.restrict S)) (Eg KA 0 2 ψ) (∫ (x : Cf), Eg KA 0 2 ψ x)
  have i2 := I (fun x => ψ x^2) (by fp) fun x n => by simp [image_eq_zero_of_notMem_tsupport n]
  --> i2 : HI (PM (volume.restrict S)) (fun x => ψ x ^ 2) (∫ (x : Cf), ψ x ^ 2)
  rw [h.2.2.2] at i2
  --> i2 : HI (PM (volume.restrict S)) (fun x => ψ x ^ 2) 1
  have E := HI.le D (HI.mul (HI.sub i1 (HI.mul i2 (19*MU-HH/2+ENN-2*∑ m ∈ range 6, mult m*GN m))) ((volume.restrict S).real .univ)) fun x => by
    --> x : Cf  ⊢ (long)
    refine (sub_le_self _ (sum_nonneg fun i _ => ?_)).trans (mul_le_mul_of_nonneg_left ?_ V.le)
    --> i : Fin 19;  x✝ : i ∈ univ
    --> ⊢ 0 ≤ (fun φ => (1 * ∫ (x : Space) in S, KA * ∑ k, Gk φ k x ^ 2 + Uf x * φ x ^ 2) + ∑ i ∈ II, (qR (volume.restrict S) (range (NK i.natAbs)) (RR i.natAbs) (pF i) (fun k => pU 0 (vh (HK i.natAbs k))) (fun k => pU i (UU i.natAbs k)) φ + ∑ i_1 ∈ range (NO i.natAbs), ip (volume.restrict S) (pU i (gg (go i.natAbs + i_1))) φ ^ 2)) (sl ψ i x)
    · beta_reduce; rw [one_mul]; /-> ⊢ 0 ≤ (∫ (x_1 : Space) in S, KA * ∑ k, Gk (sl ψ i x) k x_1 ^ 2 + Uf x_1 * sl ψ i x x_1 ^ 2) + ∑ i_1 ∈ II, (qR (volume.restrict S) (range (NK i_1.natAbs)) (RR i_1.natAbs) (pF i_1) (fun k => pU 0 (vh (HK i_1.natAbs k))) (fun k => pU i_1 (UU i_1.natAbs k)) (sl ψ i x) + ∑ i_2 ∈ range (NO i_1.natAbs), ip (volume.restrict S) (pU i_1 (gg (go i_1.natAbs + i_2))) (sl ψ i x) ^ 2) -/ exact oneb F K s (φ:=sl ψ i x) ((h.1.of_le (by simp)).comp (contDiff_update 1 x i))
    --> ⊢ (fun x => 1 * ∑ i, (KA * ∑ k, Dv ψ i k x ^ 2 + Uf (x i) * ψ x ^ 2) + ∑ i ∈ II, (f i x + ∑ i_1 ∈ range (NO i.natAbs), 2 * ip (volume.restrict S) (pU i (gg (go i.natAbs + i_1))) (pU i (gg (go i.natAbs + i_1))) * ψ x ^ 2)) x ≤ Eg KA 0 2 ψ x - (19 * MU - HH / 2 + ENN - 2 * ∑ m ∈ range 6, mult m * GN m) * ψ x ^ 2
    have a := ptZ F ψ x (f · x) (T · x)
    --> a : ∑ i, (KA * ∑ k, Dv ψ i k x ^ 2 + Uf (x i) * ψ x ^ 2) + ∑ n ∈ II, f n x ≤ Eg KA 0 2 ψ x - (19 * MU - HH / 2 + ENN) * ψ x ^ 2
    have e (m) : ∑ j ∈ range (NO m), dt (gg (go m+j)) (gg (go m+j))=GN m := rfl
    simp only [ip2 F K s,sum_add_distrib,← sum_mul,← mul_sum,e,IIm] at a ⊢; /-> a : KA * ∑ i, ∑ k, Dv ψ i k x ^ 2 + (∑ i, Uf (x i)) * ψ x ^ 2 + ∑ n ∈ II, f n x ≤ …  ⊢ 1 * (KA * ∑ i, ∑ k, Dv ψ i k x ^ 2 + (∑ i, Uf (x i)) * ψ x ^ 2) + (∑ x_1 ∈ II, f x_1 x + (2 * ∑ m ∈ range 6, mult m * GN m) * ψ x ^ 2) ≤ … -/ linarith only [a]
  --> E : d ≤ (volume.restrict S).real Set.univ * ((∫ (x : Cf), Eg KA 0 2 ψ x) - (19 * MU - HH / 2 + ENN - 2 * ∑ m ∈ range 6, mult m * GN m) * 1)
  have := nonneg_of_mul_nonneg_right (d0.trans E) V
  --> this : 0 ≤ (∫ (x : Cf), Eg KA 0 2 ψ x) - (19 * MU - HH / 2 + ENN - 2 * ∑ m ∈ range 6, mult m * GN m) * 1
  linarith only [this,(ebd F sm).1]
lemma finalZ (F : Facts) {a b : ℝ} (l : a≤19*MU-HH/2+ENN-2*∑ m ∈ range 6, mult m*GN m) (u : 0.500036*ET-EV+EE/2+ENN< b) (U : ∀ B, (∀ ψ, states.IsState ψ → B≤ states.energy ψ) → B≤0.500036*ET-EV+EE/2+ENN) : Claim a ∧ ¬Claim b := by
  have L : a ∈ lowerBounds (states.energy '' {ψ | states.IsState ψ}) := by rintro _ ⟨ψ,h,rfl⟩; /-> ψ : (Fin 19 → Space) → ℝ;  h : ψ ∈ {ψ | states.IsState ψ}  ⊢ a ≤ states.energy ψ -/ exact l.trans (lowerZ F ψ h)
  refine ⟨le_csInf ?_ L,fun h => u.not_ge (U b fun ψ k => le_trans h (csInf_le ⟨a,L⟩ ⟨ψ,k,rfl⟩))⟩
  --> ⊢ (states.energy '' {ψ | states.IsState ψ}).Nonempty
  by_contra n; /-> n : ¬(states.energy '' {ψ | states.IsState ψ}).Nonempty  ⊢ False -/ exact u.not_ge (U b fun ψ k => (n ⟨_,ψ,k,rfl⟩).elim)
end
theorem main : Facts → Claim (-88.247796) ∧ ¬Claim (-81.68682877) :=
  fun F => finalZ F F.2.2.2.2.2.2.2.2.2.2.2.2.2.1 (lt_of_le_of_lt F.2.2.2.2.2.1 (by norm_num)) fun _ h => upper F h
```
